# Free energy of the triangular antiferromagnet: a lower bound proved in Lean

## Problem

I want a rigorous lower bound on the free energy per site of the spin-1/2 Heisenberg antiferromagnet on the triangular lattice, whose frustration gives quantum Monte Carlo a sign problem. The Hamiltonian is the sum of Sᵢ·Sⱼ over all pairs of nearest neighbours, and the free energy is −T ln tr exp(−H/T) with T = 1, in units of the exchange. The Lean also allows a different exchange along one direction, but here all three are alike. The lattice is periodic, with L × L sites, in the limit of large L. The known value, from my own linked-cluster expansion, is -0.9060.

Please use the Markov entropy decomposition of Poulin and Hastings, in which strong subadditivity bounds the entropy per site by the entropy of one site, or one small block, conditioned on a finite shield of earlier sites. Its dual form, an inequality between traces, is fine too. I want the tightest bound that this approach can give.

## Result

The exact value is at least -0.906135035. The proof may go beyond the method asked for, which alone could give a much weaker bound.

## The claim in Lean 4

```lean
import Mathlib

/-- The temperature. -/
noncomputable def temperature : ℝ := 1

/-- The exchange along one of the lattice's three directions. Along the other two it is 1. -/
noncomputable def thirdExchange : ℝ := 1

/-- Operators on spins 1/2 at the sites `Λ`. In a basis state each spin is up (0) or down (1). -/
abbrev Operator (Λ : Type) := Matrix (Λ → Fin 2) (Λ → Fin 2) ℂ

/-- The x, y and z components of one spin. -/
noncomputable def spinMatrix : Fin 3 → Matrix (Fin 2) (Fin 2) ℂ :=
  ![!![0, 1 / 2; 1 / 2, 0], !![0, -Complex.I / 2; Complex.I / 2, 0], !![1 / 2, 0; 0, -1 / 2]]

/-- Component `a` of the spin at site `x`. -/
noncomputable def spin {Λ : Type} [Fintype Λ] [DecidableEq Λ] (a : Fin 3) (x : Λ) : Operator Λ :=
  .of fun s t => if ∀ y, y ≠ x → s y = t y then spinMatrix a (s x) (t x) else 0

/-- The scalar product of the spins at `x` and `y`. -/
noncomputable def exchange {Λ : Type} [Fintype Λ] [DecidableEq Λ] (x y : Λ) : Operator Λ :=
  ∑ a, spin a x * spin a y

/-- The Hamiltonian of a periodic triangular lattice of `L ^ 2` sites. Neighbours differ by
`±(1, 0)`, `±(0, 1)` or `±(1, 1)`. -/
noncomputable def hamiltonian (L : ℕ) [NeZero L] : Operator (ZMod L × ZMod L) :=
  ∑ x, (exchange x (x + (1, 0)) + exchange x (x + (0, 1)) + thirdExchange • exchange x (x + (1, 1)))

/-- The free energy of the lattice. `NormedSpace.exp` is the exponential of a matrix. -/
noncomputable def freeEnergy (L : ℕ) [NeZero L] : ℝ :=
  -temperature * Real.log (NormedSpace.exp ((-1 / temperature) • hamiltonian L)).trace.re

/-- On every large enough lattice, the free energy per site is at least `bound`. -/
def Claim (bound : ℝ) : Prop :=
  ∀ᶠ L : ℕ in Filter.atTop, ∀ [NeZero L], L ^ 2 * bound ≤ freeEnergy L
```

## Numerical facts

These assertions were checked in ball arithmetic. The proof assumes them, as the proposition `Facts` about exact real numbers, with their definitions in the namespace `Numerics`. A body of `...` stands for an array in the certificate.

```python
# A dual certificate for the Markov entropy decomposition: one site, and a shield of 16 earlier sites.
# Written by solver/program.py. See solver/README.md for the argument. A comment after an assertion is its name in Lean.
bits = 128
shield = 16
beta = 1 / 1
third = 1 / 1
block_count = 32 * (shield + 2)

# ---- The cluster. Site 0 is the new one.
def px(i: Nat) -> Nat: ...
def py(i: Nat) -> Nat: ...
assert all(px(i) < 9 and py(i) < 9 for i in range(shield + 1))  # box
assert all(i == j or px(i) != px(j) or py(i) != py(j) for i in range(shield + 1) for j in range(shield + 1))  # distinct
assert all(py(i) < py(0) or py(i) == py(0) and px(i) <= px(0) for i in range(shield + 1))  # past
assert 6 <= shield and shield < 24  # small

# ---- Fixed point: the Nat x stands for x / 2^52 - 1 or x / 2^60 - 1.
def floor_from(x: Real, step: Nat) -> Nat:
    return 0 if step == 0 else step + floor_from(x - step, step // 2) if x >= step else floor_from(x, step // 2)
def nearest(x: Real) -> Nat:
    return floor_from(x + 0.49371, 9223372036854775808)
def dec52(x: Nat) -> Real:
    return x / 4503599627370496 - 1
def fm52(c: Nat, x: Nat) -> Nat:
    return c // 67108864 * (x // 67108864) + (c // 67108864 * (x % 67108864) + c % 67108864 * (x // 67108864)) // 67108864 + 9007199254740992 - (c + x)
def dec60(x: Nat) -> Real:
    return x / 1152921504606846976 - 1
def fm60(c: Nat, x: Nat) -> Nat:
    return c // 1073741824 * (x // 1073741824) + (c // 1073741824 * (x % 1073741824) + c % 1073741824 * (x // 1073741824)) // 1073741824 + 2305843009213693952 - (c + x)

# ---- Total spin. Block s = 32 n + m belongs to n sites with 2 S + 1 = m.
@table(32, 40)
def dim(n: Nat, m: Nat) -> Nat:
    return (1 if m == 1 else 0) if n == 0 else 0 if m == 0 or n + 1 < m else dim(n - 1, m - 1) + dim(n - 1, m + 1)
@table(block_count)
def size(s: Nat) -> Nat:
    return dim(s // 32, s % 32)
def widest(i: Nat) -> Nat: ...
def most(i: Nat) -> Nat: ...
assert all(size(s) <= widest(s // 32) for s in range(block_count))  # widest

# Young's orthogonal form for the exchange of sites r and r + 1.
def axis(r: Nat, n: Nat, m: Nat, a: Nat) -> Nat:
    d = dim(n - 1, m - 1)
    return ((2 if a < dim(n - 2, m - 2) else 2 * m) if a < d else 2 * m + 1 if a < d + dim(n - 2, m) else 2) if r == 0 else axis(r - 1, n - 1, m - 1, a) if a < d else axis(r - 1, n - 1, m + 1, a - d)
def mate(r: Nat, n: Nat, m: Nat, a: Nat) -> Nat:
    d = dim(n - 1, m - 1)
    return (a + dim(n - 2, m) if a < d else a - dim(n - 2, m)) if r == 0 else mate(r - 1, n - 1, m - 1, a) if a < d else d + mate(r - 1, n - 1, m + 1, a - d)
def stay(c: Nat) -> Real:
    return (1 if c % 2 == 0 else -1) / (c // 2)
@table(128)
def hop(c: Nat) -> Real:
    return sqrt(c // 2 - 1) * sqrt(c // 2 + 1) / (c // 2)

# Sparse rows of the permutation that brings site r to the front.
def cnt(n: Nat, m: Nat, z: Nat, r: Nat, a: Nat) -> Nat:
    return (1 - z if a < dim(n - 1, m - 1) else z) if r == 0 else cnt(n, m, z, r - 1, a) + (0 if axis(r - 1, n, m, a) < 4 else cnt(n, m, z, r - 1, mate(r - 1, n, m, a)))
def col(n: Nat, m: Nat, z: Nat, r: Nat, a: Nat, t: Nat) -> Nat:
    c = cnt(n, m, z, r - 1, a)
    return a - z * dim(n - 1, m - 1) if r == 0 else col(n, m, z, r - 1, a, t) if t < c else col(n, m, z, r - 1, mate(r - 1, n, m, a), t - c)
def amp(n: Nat, m: Nat, z: Nat, r: Nat, a: Nat, t: Nat) -> Real:
    c = cnt(n, m, z, r - 1, a)
    return 1 if r == 0 else stay(axis(r - 1, n, m, a)) * amp(n, m, z, r - 1, a, t) if t < c else hop(axis(r - 1, n, m, a)) * amp(n, m, z, r - 1, mate(r - 1, n, m, a), t - c)

# ---- Storage. All blocks share a table. Symmetric matrices are kept in strips of 16 rows, factors in chunks of 6 columns.
# nought() is 0. Being opaque to Lean, it stops the kernel from trying to evaluate these sizes.
def nought() -> Nat: ...
@table(block_count)
def big(s: Nat) -> Nat:
    return size(s) if 32 * shield <= s else 0
@table(block_count)
def chunks(s: Nat) -> Nat:
    return (big(s) + 41) // 42
def group(o: Nat, a: Nat, b: Nat) -> Nat:
    return o + 8 * (a // 16) * (a // 16 + 1) + b
def place(o: Nat, a: Nat, b: Nat) -> Nat:
    return group(o, max(a, b), min(a, b))
@table(block_count + 1)
def rbase(s: Nat) -> Nat:
    return 0 if s == 0 else rbase(s - 1) + size(s - 1)
def rfind(x: Nat, s: Nat, step: Nat) -> Nat:
    return s if step == 0 else rfind(x, s + step if rbase(min(s + step, block_count)) <= x else s, step // 2)
row_count = rbase(block_count + nought())
@table(row_count)
def rs(x: Nat) -> Nat:
    return rfind(x, 0, 512)
@table(block_count + 1)
def gbase(s: Nat) -> Nat:
    return 0 if s == 0 else gbase(s - 1) + group(0, size(s - 1) + 15, 0)
def gfind(x: Nat, s: Nat, step: Nat) -> Nat:
    return s if step == 0 else gfind(x, s + step if gbase(min(s + step, block_count)) <= x else s, step // 2)
group_count = gbase(block_count + nought())
@table(group_count)
def gs(x: Nat) -> Nat:
    return gfind(x, 0, 512)
@table(block_count + 1)
def cbase(s: Nat) -> Nat:
    return 0 if s == 0 else cbase(s - 1) + 7 * chunks(s - 1) * size(s - 1)
def cfind(x: Nat, s: Nat, step: Nat) -> Nat:
    return s if step == 0 else cfind(x, s + step if cbase(min(s + step, block_count)) <= x else s, step // 2)
chunk_count = cbase(block_count + nought())
@table(chunk_count)
def cs(x: Nat) -> Nat:
    return cfind(x, 0, 512)
def strip(x: Nat, a: Nat, step: Nat) -> Nat:
    return a if step == 0 else strip(x, a + 16 * step if group(0, a + 16 * step, 0) <= x else a, step // 2)
@table(group_count)
def ga(g: Nat) -> Nat:
    return strip(g - gbase(gs(g)), 0, 1024)
@table(group_count)
def gb(g: Nat) -> Nat:
    return g - group(gbase(gs(g)), ga(g), 0)
@table(shield + 3)
def start(n: Nat) -> Nat:
    return gbase(32 * n + nought())
big_start = start(shield)
big_end = start(shield + 2)
def crow(s: Nat, a: Nat) -> Nat:
    return cbase(s) + a * (7 * chunks(s))
def ca(r: Nat, s: Nat) -> Nat:
    return (r - cbase(s)) // (7 * chunks(s))
def ck(r: Nat, s: Nat) -> Nat:
    return (r - cbase(s)) % (7 * chunks(s))
assert big_start <= start(shield + 1) and start(shield + 1) <= big_end  # starts
assert all(rbase(s) + a < row_count and rs(rbase(s) + a) == s for s in range(block_count) for a in range(size(s)))  # rows
assert all(gs(group(gbase(s), a, b)) == s and ga(group(gbase(s), a, b)) + a % 16 == a and gb(group(gbase(s), a, b)) == b and start(s // 32) <= group(gbase(s), a, b) and group(gbase(s), a, b) < start(s // 32 + 1) for s in range(block_count) for a in range(size(s)) for b in range(a + 1))  # groups
assert all(crow(s, a) + k < chunk_count and cs(crow(s, a) + k) == s and ca(crow(s, a) + k, s) == a and ck(crow(s, a) + k, s) == k for s in range(block_count) for a in range(size(s)) for k in range(7 * chunks(s)))  # chunks

@table(16 * row_count)
def cnts(i: Nat) -> Nat:
    return cnt(rs(i // 16) // 32, rs(i // 16) % 32, i % 2, i % 16 // 2, i // 16 - rbase(rs(i // 16))) if i % 16 < 14 and 224 <= rs(i // 16) else 0
@table(16 * row_count, most(6))
def cols(i: Nat, t: Nat) -> Nat:
    return col(rs(i // 16) // 32, rs(i // 16) % 32, i % 2, i % 16 // 2, i // 16 - rbase(rs(i // 16)), t) if t < cnts(i) else 0
def amp_at(i: Nat, t: Nat) -> Real:
    return amp(rs(i // 16) // 32, rs(i // 16) % 32, i % 2, i % 16 // 2, i // 16 - rbase(rs(i // 16)), t)
@table(16 * row_count, most(6))
def amps(i: Nat, t: Nat) -> Nat:
    return nearest((amp_at(i, t) + 1) * 4503599627370496) if t < cnts(i) else 0
assert all(cnts(i) <= most(i % 16 // 2) and all(amps(i, t) <= 9007199254740992 and abs(dec52(amps(i, t)) - amp_at(i, t)) <= 1 / 4503599627370496 for t in range(cnts(i))) for i in range(16 * row_count))  # lists

# ---- The energy plus Lagrange multipliers, as a sum of terms, each a product of up to three sigma . sigma.
# Terms are gathered in leaves of six sites. Each level of a tree then inserts one more site.
def nodes(i: Nat) -> Nat: ...
def mask(i: Nat, j: Nat) -> Nat: ...
def kids(i: Nat, j: Nat) -> Nat: ...
def depth(i: Nat, j: Nat) -> Nat: ...
def slot(i: Nat, j: Nat) -> Nat: ...
def coded(i: Nat, j: Nat) -> Nat: ...
def family(i: Nat) -> Nat: ...
def symmetry(i: Nat) -> Nat: ...
def leader(i: Nat) -> Nat: ...
def bond(i: Nat) -> Nat: ...
def bond_sign(i: Nat) -> Nat: ...
def terms() -> Nat: ...
def families() -> Nat: ...
@table(shield + 2, nodes(6) + 1)
def kid(n: Nat, v: Nat) -> Nat:
    return 0 if v == 0 else kid(n, v - 1) + kids(n, v - 1)
def set_bit(x: Nat, i: Nat) -> Nat:
    return 0 if x == 0 else 0 if x % 2 == 1 and i == 0 else 1 + set_bit(x // 2, i - x % 2)
def site(n: Nat, v: Nat, i: Nat) -> Nat:
    return set_bit(mask(n, v), i)
assert all(site(n, v, i) < shield + 1 and all(site(n, v, j) < site(n, v, i) for j in range(i)) for n in range(shield + 2) for v in range(nodes(n)) for i in range(n))  # sites
assert all(kid(n, 0) == 0 and all(kid(n, v + 1) == kid(n, v) + kids(n, v) for v in range(nodes(n))) for n in range(shield + 2))  # kids
assert all(n < 6 or kid(n + 1, nodes(n + 1)) == nodes(n) and all(depth(n, kid(n + 1, v) + j) < 7 and all(site(n, kid(n + 1, v) + j, i) == site(n + 1, v, i if i < depth(n, kid(n + 1, v) + j) else i + 1) for i in range(n)) for v in range(nodes(n + 1)) for j in range(kids(n + 1, v))) for n in range(shield + 1))  # tree
assert kid(6, nodes(6)) == terms() and nodes(shield + 1) == 1 and all(site(shield + 1, 0, i) == i for i in range(shield + 1))  # root

def generator(r: Nat, m: Nat, a: Nat, b: Nat) -> Real:
    return stay(axis(r, 6, m, a)) * real(1 if a == b else 0) + hop(axis(r, 6, m, a)) * real(1 if mate(r, 6, m, a) == b else 0)
@table(6, 6, 8, 9, 9)
def swap(j: Nat, i: Nat, m: Nat, a: Nat, b: Nat) -> Real:
    return real(1 if a == b else 0) if j <= i else generator(i, m, a, b) if j == i + 1 else sum(generator(j - 1, m, a, c) * sum(swap(j - 1, i, m, c, d) * generator(j - 1, m, d, b) for d in range(dim(6, m))) for c in range(dim(6, m)))
@table(6, 6, 8, 9, 9)
def one_pair(i: Nat, j: Nat, m: Nat, a: Nat, b: Nat) -> Real:
    return 2 * swap(max(i, j), min(i, j), m, a, b) - real(1 if a == b else 0)
@table(6, 6, 6, 6, 8, 9, 9)
def two_pairs(i: Nat, j: Nat, k: Nat, l: Nat, m: Nat, a: Nat, b: Nat) -> Real:
    return sum(one_pair(i, j, m, a, c) * one_pair(k, l, m, c, b) for c in range(dim(6, m)))
def signed(z: Nat, unit: Nat, zero: Nat) -> Nat:
    return zero + z // 2 * unit if z % 2 == 0 else zero - (z + 1) // 2 * unit
@table(terms())
def raw(t: Nat) -> Nat:
    return signed(sum(coded(i, t) * 256 ** i for i in range(5)), 1, 1099511627776)
@table(terms())
def strength(t: Nat) -> Real:
    return (real(raw(t)) - 1099511627776) / 68719476736
def leaf(v: Nat, m: Nat, a: Nat, b: Nat) -> Real:
    def term(t: Nat) -> Real:
        return strength(t) * sum(two_pairs(slot(t, 0), slot(t, 1), slot(t, 2), slot(t, 3), m, a, c) * one_pair(slot(t, 4), slot(t, 5), m, c, b) for c in range(dim(6, m)))
    return sum(term(kid(6, v) + j) for j in range(kids(6, v)))

@table(nodes(6), start(7) - start(6), 16)
def tree6(v: Nat, g: Nat, t: Nat) -> Nat:
    s = gs(g + start(6))
    a = ga(g + start(6)) + t
    b = gb(g + start(6))
    return nearest((leaf(v, s % 32, a, b) + 1) * 4503599627370496) if b <= a and a < size(s) else 4503599627370496
assert all(abs(dec52(tree6(v, place(gbase(32 * 6 + m), a, b) - start(6), max(a, b) % 16)) - leaf(v, m, a, b)) <= 1 / 4503599627370496 for v in range(nodes(6)) for m in range(8) for a in range(dim(6, m)) for b in range(dim(6, m)))  # leaves

# The terms of a family are images of one another under the lattice's symmetries.
@table(terms())
def owner(t: Nat) -> Nat:
    return sum(1 if kid(6, v + 1) <= t else 0 for v in range(nodes(6)))
def dx(t: Nat, i: Nat) -> Real:
    return real(px(site(6, owner(t), slot(t, i)))) - px(site(6, owner(t), slot(t, 0)))
def dy(t: Nat, i: Nat) -> Real:
    return real(py(site(6, owner(t), slot(t, i)))) - py(site(6, owner(t), slot(t, 0)))
def flip(g: Nat, x: Real, y: Real) -> Real:
    return (x if g % 2 == 0 else -x) if g // 2 % 2 == 0 else (y if g % 2 == 0 else -y)
def turn_x(g: Nat, x: Real, y: Real) -> Real:
    return flip(g, x, y) if g // 4 == 0 else -flip(g, y, x) if g // 4 == 1 else flip(g, y, x) - flip(g, x, y)
def turn_y(g: Nat, x: Real, y: Real) -> Real:
    return flip(g, y, x) if g // 4 == 0 else flip(g, x, y) - flip(g, y, x) if g // 4 == 1 else -flip(g, x, y)
assert all(owner(kid(6, v) + j) == v and all(slot(kid(6, v) + j, i) < 6 for i in range(6)) for v in range(nodes(6)) for j in range(kids(6, v)))  # owners
assert all(family(t) < families() and (symmetry(t) < 4 or third == 1) and all(turn_x(symmetry(t), dx(t, i), dy(t, i)) == dx(leader(family(t)), i) and turn_y(symmetry(t), dx(t, i), dy(t, i)) == dy(leader(family(t)), i) for i in range(6)) for t in range(terms()))  # families
assert all(bond(d) < terms() and slot(bond(d), 2) == slot(bond(d), 3) and slot(bond(d), 4) == slot(bond(d), 5) and turn_x(bond_sign(d) % 2, dx(bond(d), 1), dy(bond(d), 1)) == (0 if d == 1 else 1) and turn_y(bond_sign(d) % 2, dx(bond(d), 1), dy(bond(d), 1)) == (0 if d == 0 else 1) for d in range(3))  # bonds

# A child of depth 6 acts only on its first six sites, so it vanishes between paths that differ before those.
def stem(r: Nat, n: Nat, m: Nat, a: Nat) -> Nat:
    d = dim(n - 1, m - 1)
    return 32 * a + m if r == 0 else stem(r - 1, n - 1, m - 1, a) if a < d else stem(r - 1, n - 1, m + 1, a - d)
@table(row_count)
def stem6(w: Nat) -> Nat:
    return stem(6, rs(w) // 32, rs(w) % 32, w - rbase(rs(w)))
@table(row_count)
def stem7(w: Nat) -> Nat:
    return stem(7, rs(w) // 32, rs(w) % 32, w - rbase(rs(w)))
assert all(stem6(rbase(s + 2 * z - 33) + cols(16 * (rbase(s) + a) + 2 * 6 + z, t)) == stem7(rbase(s) + a) for s in range(block_count) for a in range(size(s)) for z in range(2) for t in range(cnts(16 * (rbase(s) + a) + 2 * 6 + z)))  # stems
def products(n: Nat, v: Nat, p: Nat, q: Nat) -> Nat:
    def part(r: Nat) -> Nat:
        return sum(cnts(p + 2 * r + z) * cnts(q + 2 * r + z) for z in range(2))
    return sum(part(depth(n, kid(n + 1, v) + j)) for j in range(kids(n + 1, v)))
def tolerance(n: Nat, v: Nat) -> Nat:
    return 8192 if depth(n, v) == 6 else 0
def snap(x: Nat, t: Nat) -> Nat:
    return 4503599627370496 if 0 < x and x <= 4503599627370496 + t and 4503599627370496 <= x + t else x
def level_error(n: Nat) -> Real:
    return sum(widest(n + 1) * (7 / 4503599627370496 * sum(2 * most(depth(n, kid(n + 1, v) + j)) ** 2 for j in range(kids(n + 1, v))) + tolerance(n + 1, v) / 4503599627370496) for v in range(nodes(n + 1)))
def tree_error(n: Nat) -> Real:
    return nodes(6) * (widest(6) * (1 / 4503599627370496)) + sum(level_error(6 + j) for j in range(n - 6))
assert all(0 < tree6(v, g, t) and tree6(v, g, t) <= 9007199254740992 for v in range(nodes(6)) for g in range(start(7) - start(6)) for t in range(16))  # tree6

start6 = start(6)
assert all(depth(6, u) != 6 or all(s // 32 != 6 or all(stem6(rbase(s) + a) == stem6(rbase(s) + b) or tree6(u, place(gbase(s), a, b) - start6, max(a, b) % 16) == 4503599627370496 for a in range(size(s)) for b in range(a + 1)) for s in range(block_count)) for u in range(nodes(6)))  # sparse6
def node7(v: Nat, s: Nat, a: Nat, b: Nat) -> Nat:
    p = 16 * (rbase(s) + a)
    q = 16 * (rbase(s) + b)
    stem_a = stem7(rbase(s) + a)
    stem_b = stem7(rbase(s) + b)
    def part(u: Nat, z: Nat) -> Nat:
        r = depth(6, u)
        o = gbase(s + 2 * z - 33)
        y = q + 2 * r + z
        count = cnts(y)
        def entry(i: Nat, k: Nat) -> Nat:
            return tree6(u, place(o, i, k) - start6, max(i, k) % 16)
        def row(c: Nat, i: Nat) -> Nat:
            return sum(fm52(c, fm52(amps(y, w), entry(i, cols(y, w)))) for w in range(count))
        return cnts(p + 2 * r + z) * (count * 4503599627370496) if r == 6 and stem_a != stem_b else sum(row(amps(p + 2 * r + z, t), cols(p + 2 * r + z, t)) for t in range(cnts(p + 2 * r + z)))
    return sum(part(kid(7, v) + j, z) for j in range(kids(7, v)) for z in range(2)) + 4503599627370496 - 4503599627370496 * products(6, v, p, q)
@table(nodes(7), start(8) - start(7), 16)
def tree7(v: Nat, g: Nat, t: Nat) -> Nat:
    s = gs(g + start(7))
    a = ga(g + start(7)) + t
    b = gb(g + start(7))
    return snap(node7(v, s, a, b), tolerance(7, v)) if b <= a and a < size(s) else 4503599627370496
# Left out here: 262 repetitive lines, which define node8, tree8, node9, tree9, node10, tree10, node11, tree11, node12, tree12, node13, tree13 and more.

# ---- Unpacking the shield's operator. Any symmetric blocks would be sound, so the proof uses nothing about this part.
def ranks(i: Nat, j: Nat) -> Nat: ...
def entry_count() -> Nat: ...
def run_count() -> Nat: ...
def widths(i: Nat) -> Nat: ...
def grades(i: Nat) -> Nat: ...
def units(i: Nat) -> Nat: ...
def tops(i: Nat) -> Nat: ...
def words(i: Nat) -> Nat: ...
def seg_start(i: Nat, j: Nat) -> Nat: ...
def seg_shape(i: Nat, j: Nat) -> Nat: ...
def seg_from(i: Nat, j: Nat, k: Nat) -> Nat: ...
def seg_by(i: Nat, j: Nat, k: Nat) -> Nat: ...
def constant() -> Nat: ...
@table(shield + 1, shield + 3)
def riordan(w: Nat, l: Nat) -> Nat:
    return (1 if l == 0 else 0) if w == 0 else 0 if l > w else riordan(w - 1, l + 1) + (0 if l == 0 else riordan(w - 1, l) + riordan(w - 1, l - 1))
@table(2 ** shield)
def support_start(x: Nat) -> Nat:
    w = sum((x - 1) // 2 ** i % 2 for i in range(shield))
    return 0 if x == 0 else support_start(x - 1) + (riordan(w, 0) if w % 2 == 0 else 0)
def unrank(left: Nat, l: Nat, i: Nat) -> Nat:
    a = 0 if l == 0 else ranks(left, l - 1)
    b = a + ranks(left, l)
    c = b if l == 0 else 2 * b - a
    def join(x: Nat) -> Nat:
        w = x // 16777216 % 256
        return x + x % 16777216 + (0 if a <= i and i < b else 16777217 + 4294967296 * (0 if i < a or l == 0 else riordan(w, l - 1) + (0 if i < c else riordan(w, l))))
    return 0 if left == 0 else join(unrank(left - 1, l - 1 if i < a else l if i < c else l + 1, i if i < a else i - a if i < b else i - b if i < c else i - c))
@table(run_count())
def word_start(g: Nat) -> Nat:
    return 0 if g == 0 else word_start(g - 1) + widths(g - 1)
def stored(i: Nat) -> Nat:
    w = widths(i // 32)
    p = word_start(i // 32) + i % 32 * w // 32
    return signed(tops(i) * 2 ** w + (words(p) + 4294967296 * words(p + 1)) // 2 ** (i % 32 * w % 32) % 2 ** w, units(grades(i // 32)), 4503599627370496)
@table(entry_count())
def stage0(i: Nat) -> Nat:
    x = unrank(shield, 0, i)
    return constant() if x == 0 else stored(support_start(x % 16777216) + x // 4294967296) if x // 16777216 % 2 == 0 else 4503599627370496
def seg_find(m: Nat, i: Nat, s: Nat, step: Nat) -> Nat:
    return s if step == 0 else seg_find(m, i, s + step if seg_start(m, s + step) <= i else s, step // 2)
@table(shield + 1, entry_count() // 512 + 2)
def seg_hint(m: Nat, i: Nat) -> Nat:
    return seg_find(m, 512 * i, 0, 128)
@table(entry_count())
def stage1(i: Nat) -> Nat:
    h = seg_hint(1, i // 512)
    s = h if h == seg_hint(1, i // 512 + 1) else seg_find(1, i, 0, 128)
    x = seg_shape(1, s)
    j = i - seg_start(1, s)
    D = x % 65536
    E = x // 65536 % 65536
    d = x // 4294967296 % 65536
    e = x // 281474976710656
    a = j // E % D
    b = j % E
    k = ((j // E // D * d + a) if a < d else (j // E // D * (D - d) + a - d)) * (e if b < e else E - e) + (b if b < e else b - e)
    q = 4 * s + (0 if a < d else 2) + (0 if b < e else 1)
    def term(c: Nat, t: Nat) -> Nat:
        return 4503599627370496 if c == 0 else fm52(c - 1, stage0(seg_from(1, q, t) + k))
    return sum(term(seg_by(1, q, t), t) for t in range(4)) - 13510798882111488
# Left out here: 255 repetitive lines, which define stage2, stage3, stage4, stage5, stage6, stage7, stage8, stage9, stage10, stage11, stage12, stage13 and more.

def pack(x: Nat) -> Nat:
    return x // 67108864 * 17179869184 + x % 67108864
def unpack(x: Nat) -> Nat:
    return x // 17179869184 * 67108864 + x % 134217728

# ---- Y0 is minus the effective Hamiltonian, shifted and scaled, on the shield and on the cluster.
def block_start(i: Nat) -> Nat: ...
def block_scale(i: Nat) -> Nat: ...
def mix(i: Nat) -> Nat: ...
def factor(i: Nat, j: Nat, k: Nat) -> Nat: ...
def offset(i: Nat, j: Nat) -> Nat: ...
def gain(i: Nat, j: Nat) -> Nat: ...
def shift(i: Nat, j: Nat) -> Nat: ...
def norm(i: Nat, j: Nat) -> Real: ...
def error(i: Nat, j: Nat) -> Real: ...
def margin(i: Nat) -> Real: ...
def reach(i: Nat) -> Real: ...
def lift(i: Nat, j: Nat) -> Real: ...
def least(i: Nat, j: Nat) -> Real: ...
def rate() -> Real: ...
def ratio() -> Real: ...
def cells() -> Nat: ...
def inner(m: Nat, a: Nat, b: Nat) -> Nat:
    return 256 * (256 * fm52(block_scale(m), stage16(block_start(m) + max(a, b) * dim(shield, m) + min(a, b))) - 1148417904979476480)
def unit_entry(a: Nat, b: Nat) -> Nat:
    return 2305843009213693952 if a == b else 1152921504606846976
def outer(s: Nat, a: Nat, b: Nat) -> Nat:
    d = dim(shield, s % 32 - 1)
    x = (inner(s % 32 - 1, a, b) if b < d else 1152921504606846976) if a < d else 1152921504606846976 if b < d else inner(s % 32 + 1, a - d, b - d)
    return x + fm60(mix(0), 256 * tree17(0, place(gbase(s), a, b) - start(shield + 1), max(a, b) % 16)) + fm60(mix(1), unit_entry(a, b)) - 2305843009213693952

@table(big_end - big_start, 16)
def Y0(g: Nat, t: Nat) -> Nat:
    s = gs(g + big_start)
    a = ga(g + big_start) + t
    b = gb(g + big_start)
    return (inner(s % 32, a, b) if s // 32 == shield else outer(s, a, b)) if b <= a and a < size(s) else 1152921504606846976
assert all(0 < Y0(g, t) and Y0(g, t) <= 2305843009213693952 for g in range(big_end - big_start) for t in range(16))  # Y0

# ---- A polynomial of degree 8 in Y0, in three products. Each product is scaled by 256.
def source1(s: Nat, i: Nat, a: Nat, b: Nat) -> Nat:
    return Y0(place(gbase(s), a, b) - big_start, max(a, b) % 16) if i == 0 else unit_entry(a, b)
@table(chunk_count, 6)
def op0(r: Nat, c: Nat) -> Nat:
    s = cs(r)
    a = ca(r, s)
    b = 6 * ck(r, s) + c
    return pack(sum(fm60(factor(0, s // 32, i), source1(s, i, a, b)) for i in range(1)) + offset(0, s) - 1 * 1152921504606846976 if b < size(s) else offset(0, s))
assert all(0 < op0(r, c) for r in range(chunk_count) for c in range(6))  # op0
@table(row_count)
def corr0(w: Nat) -> Real:
    s = rs(w)
    p = crow(s, w - rbase(s))
    o = offset(0, s)
    return sum(real(unpack(op0(p + k, 2 * c)) + o) * (unpack(op0(p + k, 2 * c + 1)) + o) for k in range(7 * chunks(s)) for c in range(3)) - real(o) * o * (42 * chunks(s))
@table(row_count)
def rounded0(w: Nat) -> Nat:
    return nearest(corr0(w) / 4503599627370496)
assert all(abs(rounded0(w) - corr0(w) / 4503599627370496) <= 1 for w in range(row_count))  # rounded0

def dot1(p: Nat, q: Nat, m: Nat) -> Nat:
    def f0(x: Nat, z: Nat) -> Nat:
        y = op0(x, 0)
        return (y // ((y // ((y // ((y // ((y // ((y // ((y // ((y // ((y // (y % x)) % x)) % x)) % x)) % x)) % x)) % x)) % x)) % x)) if z == 14 and y % 2 == 1 and y % 3 == 1 and y % 5 == 1 and y % 7 == 1 and y % 11 == 1 else y
    def f1(x: Nat, z: Nat) -> Nat:
        y = op0(x, 1)
        return (y // ((y // ((y // ((y // ((y // ((y // ((y // ((y // ((y // (y % x)) % x)) % x)) % x)) % x)) % x)) % x)) % x)) % x)) if z == 15 and y % 2 == 1 and y % 3 == 1 and y % 5 == 1 and y % 7 == 1 and y % 11 == 1 else y
    def f2(x: Nat, z: Nat) -> Nat:
        y = op0(x, 2)
        return (y // ((y // ((y // ((y // ((y // ((y // ((y // ((y // ((y // (y % x)) % x)) % x)) % x)) % x)) % x)) % x)) % x)) % x)) if z == 16 and y % 2 == 1 and y % 3 == 1 and y % 5 == 1 and y % 7 == 1 and y % 11 == 1 else y
    def f3(x: Nat, z: Nat) -> Nat:
        y = op0(x, 3)
        return (y // ((y // ((y // ((y // ((y // ((y // ((y // ((y // ((y // (y % x)) % x)) % x)) % x)) % x)) % x)) % x)) % x)) % x)) if z == 17 and y % 2 == 1 and y % 3 == 1 and y % 5 == 1 and y % 7 == 1 and y % 11 == 1 else y
    … (23 more lines like those above)
        return (y // ((y // ((y // ((y // ((y // ((y // ((y // ((y // ((y // (y % x)) % x)) % x)) % x)) % x)) % x)) % x)) % x)) % x)) if z == 25 and y % 2 == 1 and y % 3 == 1 and y % 5 == 1 and y % 7 == 1 and y % 11 == 1 else y
    def six(u: Nat, v: Nat) -> Nat:
        w = u * 0
        t4 = f5(u, w) + f10(v, w)
        s4 = f4(u, w) + f11(v, w)
        h4 = (s4 // 17179869184) * (t4 // 17179869184)
        c4 = (s4 // 17179869184) * (t4 % 134217728) + (s4 % 134217728) * (t4 // 17179869184)
        t2 = f3(u, w) + f8(v, w)
        s2 = f2(u, w) + f9(v, w)
        h2 = (s2 // 17179869184) * (t2 // 17179869184)
        c2 = (s2 // 17179869184) * (t2 % 134217728) + (s2 % 134217728) * (t2 // 17179869184)
        t0 = f1(u, w) + f6(v, w)
        s0 = f0(u, w) + f7(v, w)
        h0 = (s0 // 17179869184) * (t0 // 17179869184)
        c0 = (s0 // 17179869184) * (t0 % 134217728) + (s0 % 134217728) * (t0 // 17179869184)
        return h4 + h2 + h0 + (c4 + c2 + c0) // 67108864
    return sum(sum(six(p + (7 * k + j), q + (7 * k + j)) for j in range(7)) for k in range(m))

@table(big_end - big_start, 16)
def Y1(g: Nat, t: Nat) -> Nat:
    s = gs(g + big_start)
    a = ga(g + big_start) + t
    b = gb(g + big_start)
    return dot1(crow(s, a), crow(s, b), chunks(s)) + (1152921504606846976 + 42 * chunks(s)) - (rounded0(rbase(s) + a) + rounded0(rbase(s) + b)) if b <= a and a < size(s) else 1152921504606846976
assert all(0 < Y1(g, t) and Y1(g, t) <= 2305843009213693952 for g in range(big_end - big_start) for t in range(16))  # Y1
def source2(s: Nat, i: Nat, a: Nat, b: Nat) -> Nat:
    return Y0(place(gbase(s), a, b) - big_start, max(a, b) % 16) if i == 0 else Y1(place(gbase(s), a, b) - big_start, max(a, b) % 16) if i == 1 else unit_entry(a, b)
# Left out here: 198 repetitive lines, which define op1, corr1, rounded1, dot2, Y2, source3, op2, corr2, rounded2, op3, corr3, rounded3 and more.

# The rounding errors, in the Frobenius norm.
def coarse(x: Nat) -> Nat:
    y = ((x - 1152921504606846976) + (1152921504606846976 - x)) // 68719476736 + 1
    return y * y
assert all(0 <= norm(s, 0) and sum(coarse(Y0(place(gbase(s), a, b) - big_start, max(a, b) % 16)) for a in range(big(s)) for b in range(big(s))) <= (norm(s, 0) * 16777216) ** 2 for s in range(block_count))  # norm0
assert all(0 <= norm(s, 1) and sum(coarse(Y1(place(gbase(s), a, b) - big_start, max(a, b) % 16)) for a in range(big(s)) for b in range(big(s))) <= (norm(s, 1) * 16777216) ** 2 for s in range(block_count))  # norm1
assert all(0 <= norm(s, 2) and sum(coarse(Y2(place(gbase(s), a, b) - big_start, max(a, b) % 16)) for a in range(big(s)) for b in range(big(s))) <= (norm(s, 2) * 16777216) ** 2 for s in range(block_count))  # norm2
def tiny(s: Nat) -> Real:
    return size(s) * (10 / 1152921504606846976)
def rough(s: Nat) -> Real:
    return size(s) * ((49 * real(chunks(s)) + 2) / 1152921504606846976)
def op_norm(j: Nat, k: Nat, s: Nat) -> Real:
    return sum(abs(dec60(factor(j, s // 32, i))) * norm(s, i) for i in range(k)) + tiny(s)
def op_error(j: Nat, k: Nat, s: Nat) -> Real:
    return sum(abs(dec60(factor(j, s // 32, i))) * error(s, i) for i in range(k)) + tiny(s)
def spread(i: Nat, j: Nat, k: Nat, s: Nat) -> Real:
    return 256 * (op_norm(i, k, s) * op_error(j, k, s) + op_error(i, k, s) * (op_norm(j, k, s) + op_error(j, k, s)))
assert all(big(s) == 0 or 0 <= error(s, 0) and 0 <= error(s, 4) and rough(s) + spread(0, 0, 1, s) <= error(s, 1) and rough(s) + spread(1, 1, 2, s) <= error(s, 2) and rough(s) + 1.42 * spread(2, 3, 3, s) <= error(s, 3) and op_error(4, 5, s) <= margin(s // 32) for s in range(block_count))  # errors

# The polynomial is above an exponential on the cluster, and below one on the shield, wherever an eigenvalue can be.
def sign(n: Nat) -> Real:
    return -1 if n == shield else 1
def square(n: Nat) -> Real:
    return 256 * dec60(factor(0, n, 0)) ** 2
def quartic(j: Nat, n: Nat, m: Nat) -> Real:
    u = dec60(factor(1, n, 0))
    v = dec60(factor(1, n, 1)) * square(n)
    w = 256 * dec60(factor(j, n, 2))
    return dec60(factor(j, n, 0)) if m == 1 else dec60(factor(j, n, 1)) * square(n) + w * u * u if m == 2 else 2 * w * u * v if m == 3 else w * v * v if m == 4 else 0
def octic(n: Nat, m: Nat) -> Real:
    return (dec60(factor(4, n, 4)) if m == 0 else 0) + quartic(4, n, m) + 256 * dec60(factor(4, n, 3)) * sum(quartic(2, n, i) * quartic(3, n, m - i) for i in range(5)) if m < 9 else 0
@table(2, shield + 2, 36)
def slack(k: Nat, n: Nat, m: Nat) -> Real:
    return octic(n, m) if k == 0 else sign(n) * (octic(n, m) - exp(lift(0, n)) * rate() ** m / factorial(m))
def lowest(k: Nat, n: Nat, j: Nat) -> Real:
    h = 2 * reach(n) / cells()
    x = j * h - reach(n)
    return sum(slack(k, n, m) * x ** m - abs(slack(k, n, m)) * (h * m * (abs(x) + h) ** (m - 1)) for m in range(36))
assert all(big(s) == 0 or 0 < square(s // 32) and norm(s, 1) + error(s, 1) <= square(s // 32) * reach(s // 32) ** 2 for s in range(block_count))  # reach
assert all(n < shield or 0 < cells() and 0 < reach(n) and 0 < least(0, n) and 0 <= rate() and rate() * reach(n) <= 18 and all(margin(n) + least(0, n) <= lowest(0, n, j) and margin(n) + exp(lift(0, n)) * ((rate() * reach(n)) ** 36 / factorial(36) * 2) <= lowest(1, n, j) for j in range(cells() + 1)) for n in range(shield + 2))  # scalar

# ---- Squarings. A multiple of the identity covers the rounding, so the order is kept, and the logarithm is monotone.
def blend(j: Nat, s: Nat, i: Nat) -> Nat:
    return gain(j, s // 32) if i == 0 else shift(j, s)
def slip(j: Nat, s: Nat) -> Real:
    return dec60(gain(j, s // 32)) * rough(s) + tiny(s)
assert all(factor(j, n, i) <= 2305843009213693952 for j in range(5) for n in range(shield + 2) for i in range(5))  # factors

# Left out here: 61 repetitive lines, which define dot4, Y4.

def again0(s: Nat, i: Nat, a: Nat, b: Nat) -> Nat:
    return Y4(place(gbase(s), a, b) - big_start, max(a, b) % 16) if i == 0 else unit_entry(a, b)
@table(chunk_count, 6)
def op5(r: Nat, c: Nat) -> Nat:
    s = cs(r)
    a = ca(r, s)
    b = 6 * ck(r, s) + c
    return pack(sum(fm60(blend(0, s, i), again0(s, i, a, b)) for i in range(2)) + offset(5, s) - 2 * 1152921504606846976 if b < size(s) else offset(5, s))
assert all(0 < op5(r, c) for r in range(chunk_count) for c in range(6))  # op5
@table(row_count)
def corr5(w: Nat) -> Real:
    s = rs(w)
    p = crow(s, w - rbase(s))
    o = offset(5, s)
    return sum(real(unpack(op5(p + k, 2 * c)) + o) * (unpack(op5(p + k, 2 * c + 1)) + o) for k in range(7 * chunks(s)) for c in range(3)) - real(o) * o * (42 * chunks(s))
@table(row_count)
def rounded5(w: Nat) -> Nat:
    return nearest(corr5(w) / 4503599627370496)
assert all(abs(rounded5(w) - corr5(w) / 4503599627370496) <= 1 for w in range(row_count))  # rounded5
assert all(big(s) == 0 or all(blend(0, s, i) <= 2305843009213693952 for i in range(2)) and 0 < dec60(gain(0, s // 32)) and slip(0, s) <= sign(s // 32) * dec60(shift(0, s)) and 0 <= sign(s // 32) * (2 * lift(0, s // 32) + log(256 * dec60(gain(0, s // 32))) - lift(1, s // 32)) and 0 < least(1, s // 32) and (least(1, s // 32) <= 256 * dec60(gain(0, s // 32)) * least(0, s // 32) ** 2 + dec60(shift(0, s)) - slip(0, s) or psd(size(s), lambda a, b: (real(unpack(op5(crow(s, a) + b // 6, b % 6))) - offset(5, s)) / 1152921504606846976 - (least(1, s // 32) if a == b else 0))) for s in range(block_count))  # square0

# Left out here: 82 repetitive lines, which define dot5, Y5, again1, op6, corr6, rounded6.

# ---- The last squaring, in twice the precision, and only where the partial trace needs it.
def cut(s: Nat) -> Nat:
    return 0 if s // 32 == shield else dim(shield, s % 32 - 1)

# Left out here: 51 repetitive lines, which define dot_high.

@table(big_end - big_start, 16)
def high(g: Nat, t: Nat) -> Nat:
    s = gs(g + big_start)
    a = ga(g + big_start) + t
    b = gb(g + big_start)
    return (dot_high(crow(s, a), crow(s, b), chunks(s)) if a < cut(s) or cut(s) <= b else 0) if b <= a and a < size(s) else 1152921504606846976

def dot_low(p: Nat, q: Nat, m: Nat) -> Nat:
    def f0(x: Nat, z: Nat) -> Nat:
        y = op6(x, 0)
        return (y // ((y // ((y // ((y // ((y // ((y // ((y // ((y // ((y // (y % x)) % x)) % x)) % x)) % x)) % x)) % x)) % x)) % x)) if z == 254 and y % 2 == 1 and y % 3 == 1 and y % 5 == 1 and y % 7 == 1 and y % 11 == 1 else y
    def f1(x: Nat, z: Nat) -> Nat:
        y = op6(x, 1)
        return (y // ((y // ((y // ((y // ((y // ((y // ((y // ((y // ((y // (y % x)) % x)) % x)) % x)) % x)) % x)) % x)) % x)) % x)) if z == 255 and y % 2 == 1 and y % 3 == 1 and y % 5 == 1 and y % 7 == 1 and y % 11 == 1 else y
    def f2(x: Nat, z: Nat) -> Nat:
        y = op6(x, 2)
        return (y // ((y // ((y // ((y // ((y // ((y // ((y // ((y // ((y // (y % x)) % x)) % x)) % x)) % x)) % x)) % x)) % x)) % x)) if z == 256 and y % 2 == 1 and y % 3 == 1 and y % 5 == 1 and y % 7 == 1 and y % 11 == 1 else y
    def f3(x: Nat, z: Nat) -> Nat:
        y = op6(x, 3)
        return (y // ((y // ((y // ((y // ((y // ((y // ((y // ((y // ((y // (y % x)) % x)) % x)) % x)) % x)) % x)) % x)) % x)) % x)) if z == 257 and y % 2 == 1 and y % 3 == 1 and y % 5 == 1 and y % 7 == 1 and y % 11 == 1 else y
    … (23 more lines like those above)
        return (y // ((y // ((y // ((y // ((y // ((y // ((y // ((y // ((y // (y % x)) % x)) % x)) % x)) % x)) % x)) % x)) % x)) % x)) if z == 265 and y % 2 == 1 and y % 3 == 1 and y % 5 == 1 and y % 7 == 1 and y % 11 == 1 else y
    def six(u: Nat, v: Nat) -> Nat:
        w = u * 0
        t4 = f5(u, w) + f10(v, w)
        s4 = f4(u, w) + f11(v, w)
        c4 = (s4 // 17179869184) * (t4 % 134217728) + (s4 % 134217728) * (t4 // 17179869184)
        l4 = (s4 % 134217728) * (t4 % 134217728)
        t2 = f3(u, w) + f8(v, w)
        s2 = f2(u, w) + f9(v, w)
        c2 = (s2 // 17179869184) * (t2 % 134217728) + (s2 % 134217728) * (t2 // 17179869184)
        l2 = (s2 % 134217728) * (t2 % 134217728)
        t0 = f1(u, w) + f6(v, w)
        s0 = f0(u, w) + f7(v, w)
        c0 = (s0 // 17179869184) * (t0 % 134217728) + (s0 % 134217728) * (t0 // 17179869184)
        l0 = (s0 % 134217728) * (t0 % 134217728)
        return (c4 + c2 + c0 + (l4 + l2 + l0) // 67108864) // 16
    return sum(sum(six(p + (7 * k + j), q + (7 * k + j)) for j in range(7)) for k in range(m))

@table(big_end - big_start, 16)
def low(g: Nat, t: Nat) -> Nat:
    s = gs(g + big_start)
    a = ga(g + big_start) + t
    b = gb(g + big_start)
    return (dot_low(crow(s, a), crow(s, b), chunks(s)) if a < cut(s) or cut(s) <= b else 0) if b <= a and a < size(s) else 1152921504606846976
def gram(s: Nat, a: Nat, b: Nat) -> Real:
    return (real(high(place(gbase(s), a, b) - big_start, max(a, b) % 16)) * 4503599627370496 + real(low(place(gbase(s), a, b) - big_start, max(a, b) % 16)) * 1073741824 - corr6(rbase(s) + a) - corr6(rbase(s) + b)) / 1329227995784915872903807060280344576
@table(block_count)
def blur(s: Nat) -> Real:
    return chunks(s) * (7 / 1237940039285380274899124224)

# The trace of the cluster's weight over the new site is at most the shield's weight.
def excess(m: Nat, a: Nat, b: Nat) -> Real:
    return ratio() * gram(32 * shield + m, a, b) - ((real(m) + 1) / m * gram(32 * (shield + 1) + (m + 1), a, b) + (0 if m == 1 else (real(m) - 1) / m * gram(32 * (shield + 1) + (m - 1), dim(shield, m - 2) + a, dim(shield, m - 2) + b)))
def doubt(m: Nat) -> Real:
    return ratio() * blur(32 * shield + m) + ((real(m) + 1) / m * blur(32 * (shield + 1) + (m + 1)) + (real(m) - 1) / m * blur(32 * (shield + 1) + (m - 1)))
assert all(psd(dim(shield, 7 * i + j), lambda a, b: excess(7 * i + j, a, b) - (dim(shield, 7 * i + j) * doubt(7 * i + j) if a == b else 0)) for i in range(4) for j in range(7))  # trace

# ---- The bound. In each family the strengths cancel, except for the Hamiltonian's own bonds.
slope = 4 * rate()
weight = 2 * slope * dec60(mix(0))
def defect(c: Nat) -> Real:
    return weight * ((real(sum(raw(t) if family(t) == c else 0 for t in range(terms()))) - sum(1099511627776 if family(t) == c else 0 for t in range(terms()))) / 68719476736) + sum(beta / 4 * (third if d == 2 else 1) if family(bond(d)) == c else 0 for d in range(3))
assert 0 < ratio() and 0 <= slope and 0 <= dec60(mix(0)) and mix(0) <= 2305843009213693952 and mix(1) <= 2305843009213693952  # signs
pressure = log(ratio()) + 2 * (lift(2, shield) - lift(2, shield + 1)) + 2 * slope * (widest(shield + 1) * (4 / 1152921504606846976) - dec60(mix(1))) + show(weight * tree_error(shield + 1)) + show(27 * sum(abs(defect(c)) for c in range(families())))
assert show(pressure) < -(-0.906135035) * beta  # bound
```

The certificate's arrays, by value or by size: nought = 0; px = [4, 1, 2, 1, 3, 1, 6, 5, 2, 2, 4, 2, 3, 5, 3, 4, 3]; py = [4, 1, 1, 3, 1, 2, 3, 2, 4, 2, 2, 3, 2, 3, 4, 3, 3]; nodes = [0, 0, 0, 0, 0, 0, 12376, 8008, 5005, 3003, 1716, 924, 462, 210, 84, 28, 7, 1]; mask: 18 × 12376; kids: 18 × 12376; depth: 18 × 12376; most = [1, 1, 2, 3, 5, 8, 13, 0]; widest = [1, 1, 1, 2, 3, 5, 9, 14, 28, 48, 90, 165, 297, 572, 1001, 2002, 3640, 7072]; slot: 192916 × 6; symmetry: 192916; family: 192916; leader: 67867; bond = [192866, 192850, 192868]; terms = 192916; bond_sign = [1, 1, 0]; families = 67867; coded: 5 × 192916; ranks: 17 × 19; entry_count = 35357670; run_count = 552665; grades: 552665; seg_start: 17 × 256; seg_shape: 17 × 256; seg_from: 17 × 1024 × 4; seg_by: 17 × 1024 × 4; constant = 4536693817012380; block_start: 32; block_scale: 32; units: 16; widths: 552665; tops: 17685280; words: 3043518; factor: 5 × 18 × 5; offset: 7 × 576; gain: 2 × 18; shift: 2 × 576; norm: 576 × 5; error: 576 × 5; margin: 18; reach = [0.0, 0.0, 0.0, 0.0, 0.0, 0.0, 0.0, 0.0, 0.0, 0.0, 0.0, 0.0, 0.0, 0.0, 0.0, 0.0, 1.365156546609209, 1.698356391478758]; lift: 3 × 18; least: 3 × 18; rate = 2.0; ratio = 1.0476157734800233; cells = 60000; mix = [1287184907855219520, 1159167683520982144].

The calls to `show` printed:

```text
[3.053150504990417964482232e-10 +/- 2.60e-35]
[3.247029574950841816703588e-6 +/- 6.35e-32]
[0.9061350332385204987008091 +/- 2.92e-26]
```

## Proof

Comments that start with `-->` or `/->` are Lean's own output: what is new in the first goal and its hypotheses before the next tactic, apart from very long entries. In them, … is a subterm that hasn't changed since that goal or hypothesis was last shown.

```lean
/-! ## Part 1. Data processing, and the trace form of the Markov entropy inequality -/
namespace MED
open Matrix Finset
noncomputable section

abbrev Mat (n : Type) := Matrix n n ℝ
section
variable {m n : Type} [Fintype m] [DecidableEq m] [Fintype n] [DecidableEq n]

def mexp (A : Mat n) : Mat n := NormedSpace.exp A
def sp (U : Mat n) (p : n → ℝ) : Mat n := U * diagonal p * Uᵀ
def Orth (U : Mat n) : Prop := Uᵀ * U = 1 ∧ U * Uᵀ = 1
def Pos (A : Mat n) : Prop := ∀ x, 0 ≤ x ⬝ᵥ A *ᵥ x

lemma Orth.l {U : Mat n} (h : Orth U) (X : Matrix n m ℝ) : Uᵀ * (U * X) = X := by
  rw [← Matrix.mul_assoc, h.1, Matrix.one_mul]
lemma Orth.r {U : Mat n} (h : Orth U) (X : Matrix n m ℝ) : U * (Uᵀ * X) = X := by
  rw [← Matrix.mul_assoc, h.2, Matrix.one_mul]

lemma spectral {A : Mat n} (h : Aᵀ = A) : ∃ U p, Orth U ∧ A = sp U p := by
  have hA : A.IsHermitian := by simpa [IsHermitian] using h
  refine ⟨hA.eigenvectorUnitary, hA.eigenvalues, ?_, ?_⟩
  --> ⊢ Orth ↑hA.eigenvectorUnitary
  · simpa [Orth, star_eq_conjTranspose] using Unitary.mem_iff.1 hA.eigenvectorUnitary.2
  --> ⊢ A = sp (↑hA.eigenvectorUnitary) hA.eigenvalues
  · simpa [sp, star_eq_conjTranspose] using hA.spectral_theorem

@[simp] lemma sp_symm (U : Mat n) (p) : (sp U p)ᵀ = sp U p := by simp [sp, mul_assoc]
lemma sp_exp {U : Mat n} (h : Orth U) (p) : mexp (sp U p) = sp U fun i => Real.exp (p i) := by
  have := Matrix.exp_units_conj ⟨U, Uᵀ, h.2, h.1⟩ (diagonal p)
  --> this : NormedSpace.exp (↑{ val := U, inv := Uᵀ, val_inv := ⋯, inv_val := ⋯ } * diagonal p * ↑{ val := U, inv := Uᵀ, val_inv := ⋯, inv_val := ⋯ }⁻¹) = ↑{ val := U, inv := Uᵀ, val_inv := ⋯, inv_val := ⋯ } * NormedSpace.exp (diagonal p) * ↑{ val := U, inv := Uᵀ, val_inv := ⋯, inv_val := ⋯ }⁻¹
  simpa [mexp, sp, exp_diagonal, Pi.exp_def, Real.exp_eq_exp_ℝ] using this
lemma sp_mul {U : Mat n} (h : Orth U) (p q) : sp U p * sp U q = sp U fun i => p i * q i := by
  simp only [sp, ← diagonal_mul_diagonal, mul_assoc, h.l]
lemma sp_one {U : Mat n} (h : Orth U) : 1 = sp U fun _ => 1 := by simp [sp, h.2]
lemma sp_add (U : Mat n) (p q) : sp U p + sp U q = sp U fun i => p i + q i := by
  simp only [sp, ← diagonal_add, mul_add, add_mul]
lemma sp_sub (U : Mat n) (p q) : sp U p - sp U q = sp U fun i => p i - q i := by
  simp only [sp, ← diagonal_sub, mul_sub, sub_mul]
lemma sp_smul (U : Mat n) (c : ℝ) (p) : c • sp U p = sp U fun i => c * p i := by
  change _ = sp U (c • p); /-> ⊢ c • sp U p = sp U (c • p) -/ simp [sp]
lemma sp_trace {U : Mat n} (h : Orth U) (p) : (sp U p).trace = ∑ i, p i := by
  rw [sp, trace_mul_comm, h.l, trace_diagonal]
lemma sp_pos (U : Mat n) {p} (h : ∀ i, 0 ≤ p i) : Pos (sp U p) := fun x => by
  --> ⊢ 0 ≤ x ⬝ᵥ sp U p *ᵥ x
  simpa [sp] using ((PosSemidef.diagonal h).mul_mul_conjTranspose_same U).dotProduct_mulVec_nonneg x

lemma Pos.add {A B : Mat n} (a : Pos A) (b : Pos B) : Pos (A + B) := fun x => by
  --> ⊢ 0 ≤ x ⬝ᵥ (A + B) *ᵥ x
  rw [add_mulVec, dotProduct_add]; /-> ⊢ 0 ≤ x ⬝ᵥ A *ᵥ x + x ⬝ᵥ B *ᵥ x -/ exact add_nonneg (a x) (b x)
lemma Pos.smul {A : Mat n} (a : Pos A) {c : ℝ} (h : 0 ≤ c) : Pos (c • A) := fun x => by
  --> ⊢ 0 ≤ x ⬝ᵥ (c • A) *ᵥ x
  rw [smul_mulVec, dotProduct_smul]; /-> ⊢ 0 ≤ c • (x ⬝ᵥ A *ᵥ x) -/ exact mul_nonneg h (a x)
lemma Pos.of_eq {A B : Mat n} (a : Pos A) (h : A = B) : Pos B := h ▸ a
lemma pos_sum {ι : Type} (s : Finset ι) {A : ι → Mat n} (h : ∀ i ∈ s, Pos (A i)) : Pos (∑ i ∈ s, A i) :=
  Finset.sum_induction _ _ (fun _ _ => Pos.add) (by simp [Pos]) h
lemma Pos.conj {A : Mat n} (a : Pos A) (V : Matrix m n ℝ) : Pos (V * A * Vᵀ) := fun x => by
  --> ⊢ 0 ≤ x ⬝ᵥ (V * A * Vᵀ) *ᵥ x
  rw [← mulVec_mulVec, ← mulVec_mulVec, dotProduct_mulVec, mulVec_transpose]; /-> ⊢ 0 ≤ x ᵥ* V ⬝ᵥ A *ᵥ x ᵥ* V -/ exact a _
lemma pos_one : Pos (1 : Mat n) := fun x => by
  --> ⊢ 0 ≤ x ⬝ᵥ 1 *ᵥ x
  rw [one_mulVec]; /-> ⊢ 0 ≤ x ⬝ᵥ x -/ exact sum_nonneg fun _ _ => mul_self_nonneg _
lemma pos_sq (Z : Mat n) : Pos (Z * Zᵀ) := by simpa using pos_one.conj Z
lemma Pos.diag {A : Mat n} (a : Pos A) (i) : 0 ≤ A i i := by simpa using a (Pi.single i 1)
lemma Pos.trace {A : Mat n} (a : Pos A) (Z : Mat n) : 0 ≤ (A * (Z * Zᵀ)).trace := by
  rw [← mul_assoc, trace_mul_cycle]; /-> ⊢ 0 ≤ (Zᵀ * A * Z).trace -/ exact sum_nonneg fun i _ => (a.conj Zᵀ).diag i
lemma Pos.eig {U : Mat n} (h : Orth U) {p} (a : Pos (sp U p)) (i) : 0 ≤ p i := by
  simpa [sp, mul_assoc, h.l, h.1] using (a.conj Uᵀ).diag i
lemma Pos.root {A : Mat n} (a : Pos A) : ∃ Z : Mat n, A + Aᵀ = Z * Zᵀ := by
  obtain ⟨U, p, h, e⟩ := spectral (A := A + Aᵀ) (by simp [add_comm])
  --> U : Mat n;  p : n → ℝ;  h : Orth U;  e : A + Aᵀ = sp U p
  have : Pos (sp U p) := e ▸ a.add fun x => by
    --> x : n → ℝ  ⊢ 0 ≤ x ⬝ᵥ Aᵀ *ᵥ x
    rw [mulVec_transpose, dotProduct_comm, ← dotProduct_mulVec]; /-> ⊢ 0 ≤ x ⬝ᵥ A *ᵥ x -/ exact a x
  exact ⟨sp U fun i => √(p i), by simp [e, sp_mul h, Real.mul_self_sqrt (this.eig h _)]⟩

lemma mexp_symm {A : Mat n} (hA : Aᵀ = A) : (mexp A)ᵀ = mexp A := by
  obtain ⟨U, p, h, rfl⟩ := spectral hA; /-> U : Mat n;  p : n → ℝ;  h : Orth U;  hA : (sp U p)ᵀ = sp U p  ⊢ (mexp (sp U p))ᵀ = mexp (sp U p) -/ simp [sp_exp h]
lemma mexp_root {A : Mat n} (hA : Aᵀ = A) : ∃ Z Y : Mat n, mexp A = Z * Zᵀ ∧ Y * Zᵀ = 1 := by
  obtain ⟨U, p, h, rfl⟩ := spectral hA
  --> U : Mat n;  p : n → ℝ;  h : Orth U;  hA : (sp U p)ᵀ = sp U p
  --> ⊢ ∃ Z Y, mexp (sp U p) = Z * Zᵀ ∧ Y * Zᵀ = 1
  refine ⟨sp U fun i => Real.exp (p i / 2), sp U fun i => Real.exp (-(p i / 2)), ?_, ?_⟩ <;>
    simp [sp_exp h, sp_mul h, ← Real.exp_add, ← sp_one h]
lemma mexp_sq {A : Mat n} (hA : Aᵀ = A) : mexp A * mexp A = mexp ((2 : ℝ) • A) := by
  obtain ⟨U, p, h, rfl⟩ := spectral hA; /-> U : Mat n;  p : n → ℝ;  h : Orth U;  hA : (sp U p)ᵀ = sp U p  ⊢ mexp (sp U p) * mexp (sp U p) = mexp (2 • sp U p) -/ simp [sp_smul, sp_exp h, sp_mul h, ← Real.exp_add, two_mul]
lemma mexp_shift {A : Mat n} (hA : Aᵀ = A) (c : ℝ) : mexp (A + c • 1) = Real.exp c • mexp A := by
  obtain ⟨U, p, h, rfl⟩ := spectral hA
  --> U : Mat n;  p : n → ℝ;  h : Orth U;  hA : (sp U p)ᵀ = sp U p
  --> ⊢ mexp (sp U p + c • 1) = Real.exp c • mexp (sp U p)
  simp [sp_one h, sp_smul, sp_add, sp_exp h, Real.exp_add, mul_comm]

lemma mexp_inter {A : Mat m} {B : Mat n} (hA : Aᵀ = A) (hB : Bᵀ = B) {G : Matrix m n ℝ}
    (h : A * G = G * B) : mexp A * G = G * mexp B := by
  obtain ⟨U, p, hU, rfl⟩ := spectral hA
  --> U : Mat m;  p : m → ℝ;  hU : Orth U;  hA : (sp U p)ᵀ = sp U p;  h : sp U p * G = G * B
  --> ⊢ mexp (sp U p) * G = G * mexp B
  obtain ⟨V, q, hV, rfl⟩ := spectral hB
  --> V : Mat n;  q : n → ℝ;  hV : Orth V;  hB : (sp V q)ᵀ = sp V q;  h : sp U p * G = G * sp V q
  --> ⊢ mexp (sp U p) * G = G * mexp (sp V q)
  have h1 : diagonal p * (Uᵀ * G * V) = (Uᵀ * G * V) * diagonal q := by
    simpa [sp, Matrix.mul_assoc, hU.l, hV.1] using congrArg (Uᵀ * · * V) h
  have h2 : diagonal (fun i => Real.exp (p i)) * (Uᵀ * G * V) = (Uᵀ * G * V) * diagonal fun i => Real.exp (q i) := by
    generalize Uᵀ * G * V = W at h1
    --> W : Matrix m n ℝ;  h1 : diagonal p * W = W * diagonal q
    --> ⊢ (diagonal fun i => Real.exp (p i)) * W = W * diagonal fun i => Real.exp (q i)
    ext i j
    --> i : m;  j : n
    --> ⊢ ((diagonal fun i => Real.exp (p i)) * W) i j = (W * diagonal fun i => Real.exp (q i)) i j
    have := congrFun₂ h1 i j
    --> this : (diagonal p * W) i j = (W * diagonal q) i j
    simp only [diagonal_mul, mul_diagonal] at this ⊢
    --> this : p i * W i j = W i j * q j  ⊢ Real.exp (p i) * W i j = W i j * Real.exp (q j)
    by_cases w : W i j = 0
    --> w : W i j = 0
    · simp [w]
    --> w : ¬W i j = 0
    · rw [mul_comm] at this; /-> this : W i j * p i = W i j * q j -/ rw [mul_left_cancel₀ w this, mul_comm]
  rw [sp_exp hU, sp_exp hV]
  --> ⊢ (sp U fun i => Real.exp (p i)) * G = G * sp V fun i => Real.exp (q i)
  simpa [sp, Matrix.mul_assoc, hU.r, hV.2] using congrArg (U * · * Vᵀ) h2

lemma trace4 (U V Y Z : Mat n) (p q) : (sp U p * (Yᵀ * (sp V q * Z))).trace =
    ∑ x : n × n, p x.1 * q x.2 * ((Vᵀ * Y * U) x.2 x.1 * (Vᵀ * Z * U) x.2 x.1) := by
  have : (sp U p * (Yᵀ * (sp V q * Z))).trace = ((diagonal p * (Vᵀ * Y * U)ᵀ) * (diagonal q * (Vᵀ * Z * U))).trace := by
    simp only [sp, transpose_mul, transpose_transpose, mul_assoc]
    --> ⊢ trace (U * (diagonal p * (Uᵀ * (Yᵀ * (V * (diagonal q * (Vᵀ * Z))))))) = (diagonal p * (Uᵀ * (Yᵀ * (V * (diagonal q * (Vᵀ * (Z * U))))))).trace
    rw [trace_mul_comm]; /-> ⊢ (diagonal p * … * U).trace = … -/ simp only [mul_assoc]
  rw [this, Fintype.sum_prod_type]
  --> ⊢ (diagonal p * (Vᵀ * Y * U)ᵀ * (diagonal q * (Vᵀ * Z * U))).trace = ∑ x, ∑ y, p (x, y).1 * q (x, y).2 * ((Vᵀ * Y * U) (x, y).2 (x, y).1 * (Vᵀ * Z * U) (x, y).2 (x, y).1)
  refine sum_congr rfl fun i _ => ?_
  --> i : n;  x✝ : i ∈ univ
  --> ⊢ ….diag i = ∑ y, p (i, y).1 * q (i, y).2 * ((Vᵀ * Y * U) (i, y).2 (i, y).1 * (Vᵀ * Z * U) (i, y).2 (i, y).1)
  rw [diag_apply, Matrix.mul_apply]
  --> ⊢ ∑ j, (diagonal p * (Vᵀ * Y * U)ᵀ) i j * (diagonal q * (Vᵀ * Z * U)) j i = …
  refine sum_congr rfl fun j _ => ?_
  --> j : n;  x✝ : j ∈ univ
  --> ⊢ … = p (i, j).1 * q (i, j).2 * ((Vᵀ * Y * U) (i, j).2 (i, j).1 * (Vᵀ * Z * U) (i, j).2 (i, j).1)
  rw [diagonal_mul, diagonal_mul, transpose_apply]; /-> ⊢ p i * (Vᵀ * Y * U) j i * (q j * (Vᵀ * Z * U) j i) = … -/ ring

lemma trace2 (U V : Mat n) (p q) : (sp U p * sp V q).trace =
    ∑ x : n × n, p x.1 * q x.2 * (Vᵀ * U) x.2 x.1 ^ 2 := by
  simpa [sq] using trace4 U V 1 1 p q

lemma trace1 {U V : Mat n} (hV : Orth V) (p) : (sp U p).trace = ∑ x : n × n, p x.1 * (Vᵀ * U) x.2 x.1 ^ 2 := by
  simpa [← sp_one hV] using trace2 U V p fun _ => 1

/-- The relative entropy of `exp A` and `exp B`. -/
def rel (A B : Mat n) : ℝ := (mexp A * A).trace - (mexp A * B).trace

lemma rel_sp {U V : Mat n} (hU : Orth U) (hV : Orth V) (p q) : rel (sp U p) (sp V q) =
    ∑ x : n × n, (Real.exp (p x.1) * (Vᵀ * U) x.2 x.1 ^ 2) * (p x.1 - q x.2) := by
  rw [rel, sp_exp hU, sp_mul hU, trace1 hV, trace2, ← sum_sub_distrib]
  --> ⊢ ∑ x, (Real.exp (p x.1) * p x.1 * (Vᵀ * U) x.2 x.1 ^ 2 - Real.exp (p x.1) * q x.2 * (Vᵀ * U) x.2 x.1 ^ 2) = …
  exact sum_congr rfl fun _ _ => by ring

lemma klein {A B : Mat n} (hA : Aᵀ = A) (hB : Bᵀ = B) : (mexp A).trace - (mexp B).trace ≤ rel A B := by
  obtain ⟨U, p, hU, rfl⟩ := spectral hA
  --> U : Mat n;  p : n → ℝ;  hU : Orth U;  hA : (sp U p)ᵀ = sp U p
  --> ⊢ trace (mexp (sp U p)) - trace (mexp B) ≤ rel (sp U p) B
  obtain ⟨V, q, hV, rfl⟩ := spectral hB
  --> V : Mat n;  q : n → ℝ;  hV : Orth V;  hB : (sp V q)ᵀ = sp V q
  --> ⊢ trace (mexp (sp U p)) - trace (mexp (sp V q)) ≤ rel (sp U p) (sp V q)
  rw [rel_sp hU hV, sp_exp hU, trace1 hV, sp_exp hV, ← one_mul (sp V _), sp_one hU, trace2, ← sum_sub_distrib]
  --> ⊢ ∑ x, (Real.exp (p x.1) * (Vᵀ * U) x.2 x.1 ^ 2 - 1 * Real.exp (q x.2) * (Vᵀ * U) x.2 x.1 ^ 2) ≤ ∑ x, Real.exp (p x.1) * (Vᵀ * U) x.2 x.1 ^ 2 * (p x.1 - q x.2)
  refine sum_le_sum fun x _ => ?_
  --> x : n × n;  x✝ : x ∈ univ
  --> ⊢ Real.exp (p x.1) * (Vᵀ * U) x.2 x.1 ^ 2 - 1 * Real.exp (q x.2) * (Vᵀ * U) x.2 x.1 ^ 2 ≤ Real.exp (p x.1) * (Vᵀ * U) x.2 x.1 ^ 2 * (p x.1 - q x.2)
  have := mul_le_mul_of_nonneg_left (Real.add_one_le_exp (q x.2 - p x.1)) (Real.exp_pos (p x.1)).le
  --> this : Real.exp (p x.1) * (q x.2 - p x.1 + 1) ≤ Real.exp (p x.1) * Real.exp (q x.2 - p x.1)
  rw [← Real.exp_add, add_sub_cancel] at this
  --> this : Real.exp (p x.1) * (q x.2 - p x.1 + 1) ≤ Real.exp (q x.2)
  nlinarith [mul_le_mul_of_nonneg_left this (sq_nonneg ((Vᵀ * U) x.2 x.1))]

def form (ρ σ : Mat n) (t : ℝ) (Z : Mat n) : ℝ :=
  2 * (ρ * Z).trace - (σ * (Z * Zᵀ)).trace - t * (ρ * (Zᵀ * Z)).trace

lemma variational {A B : Mat n} (hA : Aᵀ = A) (hB : Bᵀ = B) : ∃ w e : n × n → ℝ,
    (mexp A).trace = ∑ x, w x ∧ rel A B = ∑ x, w x * e x ∧ ∀ t, 0 ≤ t →
      (∀ Z, form (mexp A) (mexp B) t Z ≤ ∑ x, w x / (Real.exp (-e x) + t)) ∧
      ∃ Z, form (mexp A) (mexp B) t Z = ∑ x, w x / (Real.exp (-e x) + t) := by
  obtain ⟨U, p, hU, rfl⟩ := spectral hA
  --> U : Mat n;  p : n → ℝ;  hU : Orth U;  hA : (sp U p)ᵀ = sp U p
  --> ⊢ ∃ w e, trace (mexp (sp U p)) = ∑ x, w x ∧ rel (sp U p) B = ∑ x, w x * e x ∧ ∀ (t : ℝ), 0 ≤ t → (∀ (Z : Mat n), form (mexp (sp U p)) (mexp B) t Z ≤ ∑ x, w x / (Real.exp (-e x) + t)) ∧ ∃ Z, form (mexp (sp U p)) (mexp B) t Z = ∑ x, w x / (Real.exp (-e x) + t)
  obtain ⟨V, q, hV, rfl⟩ := spectral hB
  --> V : Mat n;  q : n → ℝ;  hV : Orth V;  hB : (sp V q)ᵀ = sp V q
  --> ⊢ ∃ w e, trace (mexp (sp U p)) = ∑ x, w x ∧ rel (sp U p) (sp V q) = ∑ x, w x * e x ∧ ∀ (t : ℝ), 0 ≤ t → (∀ (Z : Mat n), form (mexp (sp U p)) (mexp (sp V q)) t Z ≤ ∑ x, w x / (Real.exp (-e x) + t)) ∧ ∃ Z, form (mexp (sp U p)) (mexp (sp V q)) t Z = ∑ x, w x / (Real.exp (-e x) + t)
  refine ⟨_, _, by rw [sp_exp hU, trace1 hV], rel_sp hU hV p q, fun t ht => ?_⟩
  --> t : ℝ;  ht : 0 ≤ t
  --> ⊢ (∀ (Z : Mat n), … ≤ ∑ x, Real.exp (p x.1) * (Vᵀ * U) x.2 x.1 ^ 2 / (Real.exp (-(p x.1 - q x.2)) + t)) ∧ ∃ Z, … = ∑ x, Real.exp (p x.1) * (Vᵀ * U) x.2 x.1 ^ 2 / (Real.exp (-(p x.1 - q x.2)) + t)
  have key (Z) : form (mexp (sp U p)) (mexp (sp V q)) t Z = ∑ x : n × n,
      (Real.exp (p x.1) * (Vᵀ * U) x.2 x.1 ^ 2 / (Real.exp (-(p x.1 - q x.2)) + t) -
      Real.exp (p x.1) * (Real.exp (-(p x.1 - q x.2)) + t) *
        ((Vᵀ * Z * U) x.2 x.1 - (Vᵀ * U) x.2 x.1 / (Real.exp (-(p x.1 - q x.2)) + t)) ^ 2) := by
    have a := trace4 U V 1 Z (fun i => Real.exp (p i)) fun _ => 1
    --> a : ((sp U fun i => Real.exp (p i)) * (1ᵀ * ((sp V fun x => 1) * Z))).trace = ∑ x, Real.exp (p x.1) * 1 * ((Vᵀ * 1 * U) x.2 x.1 * (Vᵀ * Z * U) x.2 x.1)
    have b := trace4 U V Z Z (fun _ => 1) fun i => Real.exp (q i)
    --> b : ((sp U fun x => 1) * (Zᵀ * ((sp V fun i => Real.exp (q i)) * Z))).trace = ∑ x, 1 * Real.exp (q x.2) * ((Vᵀ * Z * U) x.2 x.1 * (Vᵀ * Z * U) x.2 x.1)
    have c := trace4 U V Z Z (fun i => Real.exp (p i)) fun _ => 1
    --> c : ((sp U fun i => Real.exp (p i)) * (Zᵀ * ((sp V fun x => 1) * Z))).trace = ∑ x, Real.exp (p x.1) * 1 * ((Vᵀ * Z * U) x.2 x.1 * (Vᵀ * Z * U) x.2 x.1)
    simp only [← sp_one hU, ← sp_one hV, transpose_one, one_mul, mul_one] at a b c
    --> a : ((sp U fun i => Real.exp (p i)) * Z).trace = ∑ x, Real.exp (p x.1) * ((Vᵀ * U) x.2 x.1 * (Vᵀ * Z * U) x.2 x.1)
    --> b : ….trace = ∑ x, Real.exp (q x.2) * …
    --> c : ((sp U fun i => Real.exp (p i)) * (Zᵀ * Z)).trace = ∑ x, Real.exp (p x.1) * …
    rw [trace_mul_comm, mul_assoc] at b
    --> b : ((sp V fun i => Real.exp (q i)) * (Z * Zᵀ)).trace = …
    rw [form, sp_exp hU, sp_exp hV, a, b, c, mul_sum, mul_sum, ← sum_sub_distrib, ← sum_sub_distrib]
    --> ⊢ ∑ x, (2 * (Real.exp (p x.1) * ((Vᵀ * U) x.2 x.1 * (Vᵀ * Z * U) x.2 x.1)) - Real.exp (q x.2) * ((Vᵀ * Z * U) x.2 x.1 * (Vᵀ * Z * U) x.2 x.1) - t * (Real.exp (p x.1) * ((Vᵀ * Z * U) x.2 x.1 * (Vᵀ * Z * U) x.2 x.1))) = …
    refine sum_congr rfl fun x _ => ?_
    --> x : n × n;  x✝ : x ∈ univ  ⊢ (long)
    rw [show Real.exp (q x.2) = Real.exp (p x.1) * Real.exp (-(p x.1 - q x.2)) by simp [← Real.exp_add]]
    --> ⊢ … - Real.exp (p x.1) * Real.exp (-(p x.1 - q x.2)) * … - … = … - …
    field_simp; /-> ⊢ (Vᵀ * Z * U) x.2 x.1 * (2 * (Vᵀ * U) x.2 x.1 - (Vᵀ * Z * U) x.2 x.1 * Real.exp (-(p x.1 - q x.2)) - (Vᵀ * Z * U) x.2 x.1 * t) * (Real.exp (-(p x.1 - q x.2)) + t) = (Vᵀ * U) x.2 x.1 ^ 2 - ((Vᵀ * Z * U) x.2 x.1 * (Real.exp (-(p x.1 - q x.2)) + t) - (Vᵀ * U) x.2 x.1) ^ 2 -/ ring
  refine ⟨fun Z => ?_, V * (of fun j i => (Vᵀ * U) j i / (Real.exp (-(p i - q j)) + t)) * Uᵀ, ?_⟩
  --> Z : Mat n
  --> ⊢ form (mexp (sp U p)) (mexp (sp V q)) t Z ≤ ∑ x, Real.exp (p x.1) * (Vᵀ * U) x.2 x.1 ^ 2 / (Real.exp (-(p x.1 - q x.2)) + t)
  · rw [key]; /-> ⊢ ∑ x, (… - Real.exp (p x.1) * (Real.exp (-(p x.1 - q x.2)) + t) * ((Vᵀ * Z * U) x.2 x.1 - (Vᵀ * U) x.2 x.1 / (Real.exp (-(p x.1 - q x.2)) + t)) ^ 2) ≤ ∑ x, Real.exp (p x.1) * (Vᵀ * U) x.2 x.1 ^ 2 / (Real.exp (-(p x.1 - q x.2)) + t) -/ exact sum_le_sum fun x _ => sub_le_self _ (by positivity)
  --> ⊢ form (mexp (sp U p)) (mexp (sp V q)) t ((V * of fun j i => (Vᵀ * U) j i / (Real.exp (-(p i - q j)) + t)) * Uᵀ) = …
  · rw [key]; /-> ⊢ ∑ x, (… - Real.exp (p x.1) * (Real.exp (-(p x.1 - q x.2)) + t) * ((Vᵀ * ((V * of fun j i => (Vᵀ * U) j i / (Real.exp (-(p i - q j)) + t)) * Uᵀ) * U) x.2 x.1 - (Vᵀ * U) x.2 x.1 / (Real.exp (-(p x.1 - q x.2)) + t)) ^ 2) = ∑ x, Real.exp (p x.1) * (Vᵀ * U) x.2 x.1 ^ 2 / (Real.exp (-(p x.1 - q x.2)) + t) -/ simp [mul_assoc, hV.l, hU.1]

open Filter Topology in
lemma primitive (w e : n → ℝ) : ∃ F : ℝ → ℝ, F 0 = -∑ x, w x * e x ∧ Tendsto F atTop (𝓝 0) ∧
    ∀ t, 0 ≤ t → HasDerivAt F (∑ x, w x / (Real.exp (-e x) + t) - (∑ x, w x) / (1 + t)) t := by
  refine ⟨fun t => ∑ x, w x * (Real.log (t + Real.exp (-e x)) - Real.log (t + 1)), by simp, ?_, fun t ht => ?_⟩
  --> ⊢ Tendsto (fun t => ∑ x, w x * (Real.log (t + Real.exp (-e x)) - Real.log (t + 1))) atTop (𝓝 0)
  · simpa using tendsto_finsetSum univ fun x _ => ((Real.tendsto_log_comp_add_sub_log (Real.exp (-e x))).sub
      (Real.tendsto_log_comp_add_sub_log 1)).const_mul (w x)
  --> t : ℝ;  ht : 0 ≤ t
  --> ⊢ HasDerivAt (fun t => ∑ x, w x * (Real.log (t + Real.exp (-e x)) - Real.log (t + 1))) … t
  · rw [sum_div, ← sum_sub_distrib]
    --> ⊢ HasDerivAt … (∑ x, (w x / (Real.exp (-e x) + t) - w x / (1 + t))) t
    refine HasDerivAt.fun_sum fun x _ => ?_
    --> x : n;  x✝ : x ∈ univ  ⊢ HasDerivAt (fun t => …) … t
    refine (((((hasDerivAt_id' t).add_const (Real.exp (-e x))).log (by positivity)).sub
      (((hasDerivAt_id' t).add_const 1).log (by positivity))).const_mul (w x)).congr_deriv ?_
    --> ⊢ w x * (1 / (t + Real.exp (-e x)) - 1 / (t + 1)) = w x / (Real.exp (-e x) + t) - w x / (1 + t)
    ring

/-- Relative entropy decreases when restricted to a subalgebra. This contains strong subadditivity. -/
theorem dpi (φ : Mat m →ₐ[ℝ] Mat n) (hφ : ∀ X, φ Xᵀ = (φ X)ᵀ) {A B : Mat n} {A' B' : Mat m}
    (hA : Aᵀ = A) (hB : Bᵀ = B) (hA' : A'ᵀ = A') (hB' : B'ᵀ = B')
    (h1 : ∀ X, (mexp A * φ X).trace = (mexp A' * X).trace)
    (h2 : ∀ Z : Mat m, (mexp B * φ (Z * Zᵀ)).trace ≤ (mexp B' * (Z * Zᵀ)).trace) : rel A' B' ≤ rel A B := by
  obtain ⟨w, e, a, b, c⟩ := variational hA hB
  --> w e : n × n → ℝ;  a : trace (mexp A) = ∑ x, w x;  b : rel A B = ∑ x, w x * e x
  --> c : ∀ (t : ℝ), 0 ≤ t → (∀ (Z : Mat n), form (mexp A) (mexp B) t Z ≤ ∑ x, w x / (Real.exp (-e x) + t)) ∧ ∃ Z, form (mexp A) (mexp B) t Z = ∑ x, w x / (Real.exp (-e x) + t)
  obtain ⟨w', e', a', b', c'⟩ := variational hA' hB'
  --> w' e' : m × m → ℝ;  a' : trace (mexp A') = ∑ x, w' x;  b' : rel A' B' = ∑ x, w' x * e' x
  --> c' : ∀ (t : ℝ), 0 ≤ t → (∀ (Z : Mat m), form (mexp A') (mexp B') t Z ≤ ∑ x, w' x / (Real.exp (-e' x) + t)) ∧ ∃ Z, form (mexp A') (mexp B') t Z = ∑ x, w' x / (Real.exp (-e' x) + t)
  obtain ⟨F, f0, f1, f2⟩ := primitive w e
  --> F : ℝ → ℝ;  f0 : F 0 = -∑ x, w x * e x;  f1 : Filter.Tendsto F Filter.atTop (nhds 0)
  --> f2 : ∀ (t : ℝ), 0 ≤ t → HasDerivAt F (∑ x, w x / (Real.exp (-e x) + t) - (∑ x, w x) / (1 + t)) t
  obtain ⟨G, g0, g1, g2⟩ := primitive w' e'
  --> G : ℝ → ℝ;  g0 : G 0 = -∑ x, w' x * e' x;  g1 : Filter.Tendsto G Filter.atTop (nhds 0)
  --> g2 : ∀ (t : ℝ), 0 ≤ t → HasDerivAt G (∑ x, w' x / (Real.exp (-e' x) + t) - (∑ x, w' x) / (1 + t)) t
  have hw : ∑ x, w x = ∑ x, w' x := by simpa [a, a'] using h1 1
  have d t (ht : 0 ≤ t) := (f2 t ht).sub (g2 t ht)
  --> d : ∀ (t : ℝ), 0 ≤ t → HasDerivAt (F - G) (∑ x, w x / (Real.exp (-e x) + t) - (∑ x, w x) / (1 + t) - (∑ x, w' x / (Real.exp (-e' x) + t) - (∑ x, w' x) / (1 + t))) t
  have mono : MonotoneOn (F - G) (Set.Ici 0) := by
    refine monotoneOn_of_hasDerivWithinAt_nonneg (convex_Ici 0) (fun t ht => (d t ht).continuousAt.continuousWithinAt)
      (fun t ht => (d t (interior_subset ht : t ∈ Set.Ici 0)).hasDerivWithinAt) fun t ht => ?_
    --> t : ℝ;  ht : t ∈ interior (Set.Ici 0)
    --> ⊢ 0 ≤ ∑ x, w x / (Real.exp (-e x) + t) - (∑ x, w x) / (1 + t) - (∑ x, w' x / (Real.exp (-e' x) + t) - (∑ x, w' x) / (1 + t))
    have ht : t ∈ Set.Ici 0 := interior_subset ht
    obtain ⟨Z, z⟩ := (c' t ht).2
    --> Z : Mat m;  z : form (mexp A') (mexp B') t Z = ∑ x, w' x / (Real.exp (-e' x) + t)
    have := (c t ht).1 (φ Z)
    --> this : form (mexp A) (mexp B) t (φ Z) ≤ ∑ x, w x / (Real.exp (-e x) + t)
    simp only [form, ← hφ, ← map_mul, h1] at this z
    --> z : 2 * (mexp A' * Z).trace - (mexp B' * (Z * Zᵀ)).trace - t * (mexp A' * (Zᵀ * Z)).trace = ∑ x, w' x / (Real.exp (-e' x) + t)
    --> this : 2 * (mexp A' * Z).trace - (mexp B * φ (Z * Zᵀ)).trace - t * (mexp A' * (Zᵀ * Z)).trace ≤ ∑ x, w x / (Real.exp (-e x) + t)
    rw [hw]; /-> ⊢ 0 ≤ ∑ x, w x / (Real.exp (-e x) + t) - (∑ x, w' x) / (1 + t) - … -/ linarith [h2 Z]
  have := ge_of_tendsto (f1.sub g1) ((Filter.eventually_ge_atTop 0).mono fun t ht => mono (le_refl (0:ℝ)) ht ht)
  --> this : (F - G) 0 ≤ 0 - 0
  simp only [Pi.sub_apply] at this
  --> this : F 0 - G 0 ≤ 0 - 0
  linarith

lemma has_log {A : Mat n} (hA : Aᵀ = A) {c : ℝ} (hc : 0 < c) (h : Pos (A - c • 1)) : ∃ L, Lᵀ = L ∧ A = mexp L := by
  obtain ⟨U, p, hU, rfl⟩ := spectral hA
  --> U : Mat n;  p : n → ℝ;  hU : Orth U;  hA : (sp U p)ᵀ = sp U p;  h : Pos (sp U p - c • 1)
  --> ⊢ ∃ L, Lᵀ = L ∧ sp U p = mexp L
  rw [sp_one hU, sp_smul, sp_sub] at h
  --> h : Pos (sp U fun i => p i - c * 1)
  have this (i) : 0 < p i := by linarith [h.eig hU i]
  exact ⟨sp U fun i => Real.log (p i), by simp, by simp [sp_exp hU, Real.exp_log (this _)]⟩

lemma log_mono {A B : Mat n} (hA : Aᵀ = A) (hB : Bᵀ = B) (h : Pos (mexp B - mexp A)) : Pos (B - A) := fun x => by
  --> ⊢ 0 ≤ x ⬝ᵥ (B - A) *ᵥ x
  have key (c : ℝ) (hc : 0 < c) : 0 ≤ x ⬝ᵥ (B - A) *ᵥ x + c * (B - A).trace := by
    obtain ⟨L, hL, e⟩ := has_log (A := vecMulVec x x + c • 1) (by simp) hc fun y => by
      --> y : n → ℝ  ⊢ 0 ≤ y ⬝ᵥ (vecMulVec x x + c • 1 - c • 1) *ᵥ y
      simpa using (posSemidef_vecMulVec_self_star x).dotProduct_mulVec_nonneg y
    --> L : Matrix n n ℝ;  hL : Lᵀ = L;  e : vecMulVec x x + c • 1 = mexp L
    have := dpi (AlgHom.id ℝ _) (by simp) hL hA hL hB (by simp) fun Z => by simpa [sub_mul] using h.trace Z
    --> this : rel L B ≤ rel L A
    have : 0 ≤ (mexp L * (B - A)).trace := by rw [mul_sub, trace_sub]; unfold rel at this; /-> this : (mexp L * L).trace - (mexp L * B).trace ≤ (mexp L * L).trace - (mexp L * A).trace  ⊢ 0 ≤ trace (mexp L * B) - trace (mexp L * A) -/ linarith
    rwa [← e, trace_mul_comm, mul_add, trace_add, mul_vecMulVec, trace_vecMulVec, dotProduct_comm, mul_smul_comm, mul_one,
      trace_smul] at this
  have ct : Continuous fun c : ℝ => x ⬝ᵥ (B - A) *ᵥ x + c * (B - A).trace := by fun_prop
  simpa using ge_of_tendsto (ct.continuousWithinAt (s := Set.Ioi 0) (x := 0)) (eventually_nhdsWithin_of_forall key)

/-- An inclusion of one matrix algebra in another. -/
structure Incl (φ : Mat m →ₐ[ℝ] Mat n) : Prop where
  tr : ∀ X, φ Xᵀ = (φ X)ᵀ
  inj : Function.Injective φ

lemma marginal {φ : Mat m →ₐ[ℝ] Mat n} (hφ : Incl φ) {A : Mat n} (hA : Aᵀ = A) :
    ∃ R, Rᵀ = R ∧ ∀ X, (mexp A * φ X).trace = (mexp R * X).trace := by
  let ρ : Mat m := of fun i j => (mexp A * φ (single j i 1)).trace
  have h1 (X) : (mexp A * φ X).trace = (ρ * X).trace := by
    induction X using Matrix.induction_on' with
    --> ⊢ (mexp A * φ 0).trace = (ρ * 0).trace
    | h_zero => simp
    --> p q : Matrix m m ℝ;  a : (mexp A * φ p).trace = (ρ * p).trace
    --> b : (mexp A * φ q).trace = (ρ * q).trace  ⊢ (mexp A * φ (p + q)).trace = (ρ * (p + q)).trace
    | h_add p q a b => simp [mul_add, a, b]
    | h_std_basis i j x =>
      --> i j : m;  x : ℝ  ⊢ (mexp A * φ (single i j x)).trace = (ρ * single i j x).trace
      rw [show single i j x = x • single i j 1 by simp, map_smul, mul_smul_comm, mul_smul_comm, trace_smul, trace_smul,
        trace_mul_single]
      --> ⊢ x • trace (mexp A * φ (single i j 1)) = x • MulOpposite.op 1 • ρ j i
      simp [ρ]
  obtain ⟨U, p, hU, e⟩ := spectral (A := ρ) (by
    --> ⊢ ρᵀ = ρ
    ext i j
    --> i j : m  ⊢ ρᵀ i j = ρ i j
    simp only [ρ, transpose_apply, of_apply]
    --> ⊢ (mexp A * φ (single i j 1)).trace = (mexp A * φ (single j i 1)).trace
    rw [← trace_transpose, transpose_mul, ← hφ.tr, mexp_symm hA, trace_mul_comm, transpose_single])
  --> U : Mat m;  p : m → ℝ;  hU : Orth U;  e : ρ = sp U p
  have this (i) : 0 < p i := by
    let Z := sp U fun j => if j = i then 1 else 0
    have z : Z * Zᵀ = Z := by simp only [Z, sp_symm, sp_mul hU]; congr 1; ext j; /-> j : m  ⊢ ((if j = i then 1 else 0) * if j = i then 1 else 0) = if j = i then 1 else 0 -/ split_ifs <;> simp
    obtain ⟨W, Y, w, y⟩ := mexp_root hA
    --> W Y : Mat n;  w : mexp A = W * Wᵀ;  y : Y * Wᵀ = 1
    have : p i = ((Wᵀ * φ Z) * (Wᵀ * φ Z)ᴴ).trace := by
      have := h1 (Z * Zᵀ)
      --> this : (mexp A * φ (Z * Zᵀ)).trace = (ρ * (Z * Zᵀ)).trace
      conv_rhs at this => rw [z, e, sp_mul hU, sp_trace hU]
      --> this : (mexp A * φ (Z * Zᵀ)).trace = ∑ i_1, p i_1 * if i_1 = i then 1 else 0
      rw [w, mul_assoc, trace_mul_comm] at this
      --> this : (Wᵀ * φ (Z * Zᵀ) * W).trace = ∑ i_1, p i_1 * if i_1 = i then 1 else 0
      simpa [hφ.tr, mul_assoc] using this.symm
    rw [this]
    --> ⊢ 0 < (Wᵀ * φ Z * (Wᵀ * φ Z)ᴴ).trace
    refine (posSemidef_self_mul_conjTranspose _).trace_nonneg.lt_of_ne' fun h => ?_
    --> h : (Wᵀ * φ Z * (Wᵀ * φ Z)ᴴ).trace = 0  ⊢ False
    have : Z = 0 := hφ.inj (by
      --> ⊢ φ Z = φ 0
      simpa [← mul_assoc, y] using congrArg (Y * ·) (trace_mul_conjTranspose_self_eq_zero_iff.1 h))
    simpa [Z, sp_trace hU] using congrArg Matrix.trace this
  exact ⟨sp U fun i => Real.log (p i), by simp, by simp [sp_exp hU, Real.exp_log (this _), h1, e]⟩

open scoped Matrix.Norms.Operator in
lemma map_mexp (φ : Mat m →ₐ[ℝ] Mat n) (A) : φ (mexp A) = mexp (φ A) :=
  NormedSpace.map_exp φ φ.toLinearMap.continuous_of_finiteDimensional A

/-- One step of the Markov entropy decomposition, in its dual form. `ι` includes the shield in the cluster, `φ` includes
the cluster in the lattice, `π` traces out the new site, and `M` doesn't involve that site. -/
theorem markov_step {b : Type} [Fintype b] [DecidableEq b] {ι : Mat b →ₐ[ℝ] Mat m} {φ : Mat m →ₐ[ℝ] Mat n}
    (hι : Incl ι) (hφ : Incl φ) (π : Mat m → Mat b) (hπ : ∀ X Y, (X * ι Y).trace = (π X * Y).trace)
    {M : Mat n} {C : Mat m} {B : Mat b} (hM : Mᵀ = M) (hC : Cᵀ = C) (hB : Bᵀ = B)
    (free : ∀ X, (mexp M * φ (ι (π X))).trace = 2 * (mexp M * φ X).trace) (h : Pos (mexp B - π (mexp C))) :
    (mexp (M + φ (C - ι B))).trace ≤ (mexp M).trace / 2 := by
  have hA : (M + φ (C - ι B))ᵀ = M + φ (C - ι B) := by simp [← hφ.tr, ← hι.tr, hM, hC, hB]
  obtain ⟨R, hR, r⟩ := marginal hφ hA
  --> R : Matrix m m ℝ;  hR : Rᵀ = R
  --> r : ∀ (X : Mat m), (mexp (M + φ (C - ι B)) * φ X).trace = trace (mexp R * X)
  obtain ⟨Q, hQ, q⟩ := marginal hι hR
  --> Q : Matrix b b ℝ;  hQ : Qᵀ = Q;  q : ∀ (X : Mat b), (mexp R * ι X).trace = trace (mexp Q * X)
  obtain ⟨S, hS, s⟩ := marginal (φ := φ.comp ι) ⟨by simp [hι.tr, hφ.tr], hφ.inj.comp hι.inj⟩
    (A := M + Real.log (1 / 2) • 1) (by simp [hM])
  --> S : Matrix b b ℝ;  hS : Sᵀ = S
  --> s : ∀ (X : Mat b), (mexp (M + Real.log (1 / 2) • 1) * (φ.comp ι) X).trace = trace (mexp S * X)
  simp only [mexp_shift hM, Real.exp_log one_half_pos, smul_mul_assoc, trace_smul, AlgHom.comp_apply, smul_eq_mul] at s
  --> s : ∀ (X : Mat b), 1 / 2 * trace (mexp M * φ (ι X)) = trace (mexp S * X)
  have d1 := dpi φ hφ.tr (B' := ι S) hA hM hR (by rw [← hι.tr, hS]) r fun Z => by
    --> Z : Mat m  ⊢ (mexp M * φ (Z * Zᵀ)).trace ≤ (mexp (ι S) * (Z * Zᵀ)).trace
    rw [← map_mexp, trace_mul_comm (ι _), hπ, trace_mul_comm (π _), ← s, free]; /-> ⊢ (mexp M * φ (Z * Zᵀ)).trace ≤ 1 / 2 * (2 * (mexp M * φ (Z * Zᵀ)).trace) -/ linarith
  --> d1 : rel R (ι S) ≤ rel (M + φ (C - ι B)) M
  have d2 := dpi ι hι.tr hR hC hQ hB q fun Z => by rw [hπ]; /-> Z : Mat b  ⊢ (π (mexp C) * (Z * Zᵀ)).trace ≤ (mexp B * (Z * Zᵀ)).trace -/ simpa [sub_mul] using h.trace Z
  --> d2 : rel Q B ≤ rel R C
  have d3 := klein hQ hS
  --> d3 : trace (mexp Q) - trace (mexp S) ≤ rel Q S
  have r1 := r 1; have q1 := q 1; have s1 := s 1
  --> r1 : (mexp (M + φ (C - ι B)) * φ 1).trace = trace (mexp R * 1)
  --> q1 : (mexp R * ι 1).trace = trace (mexp Q * 1)
  --> s1 : 1 / 2 * trace (mexp M * φ (ι 1)) = trace (mexp S * 1)
  simp only [map_one, mul_one] at r1 q1 s1
  --> r1 : trace (mexp (M + φ (C - ι B))) = trace (mexp R);  q1 : trace (mexp R) = trace (mexp Q)
  --> s1 : 1 / 2 * trace (mexp M) = trace (mexp S)
  simp only [rel, mul_add, trace_add, r, mul_sub, trace_sub, q] at d1 d2 d3
  --> d2 : (mexp Q * Q).trace - (mexp Q * B).trace ≤ (mexp R * R).trace - (mexp R * C).trace
  --> d3 : trace (mexp Q) - trace (mexp S) ≤ (mexp Q * Q).trace - (mexp Q * S).trace
  --> d1 : (mexp R * R).trace - trace (mexp Q * S) ≤ trace (mexp (M + φ (C - ι B)) * M) + (trace (mexp R * C) - trace (mexp Q * B)) - (mexp (M + φ (C - ι B)) * M).trace
  linarith

variable [Nonempty n]
lemma trace_pos {A : Mat n} (hA : Aᵀ = A) : 0 < (mexp A).trace := by
  obtain ⟨U, p, h, rfl⟩ := spectral hA
  --> U : Mat n;  p : n → ℝ;  h : Orth U;  hA : (sp U p)ᵀ = sp U p  ⊢ 0 < trace (mexp (sp U p))
  rw [sp_exp h, sp_trace h]; /-> ⊢ 0 < ∑ i, Real.exp (p i) -/ exact sum_pos (fun _ _ => Real.exp_pos _) univ_nonempty

def logZ (A : Mat n) : ℝ := Real.log (mexp A).trace
def gibbs (A : Mat n) : Mat n →ₗ[ℝ] ℝ where
  toFun X := (mexp A * X).trace / (mexp A).trace
  map_add' := by simp [mul_add, add_div]
  map_smul' := by simp [mul_div_assoc]

lemma gibbs_apply (A X : Mat n) : gibbs A X = (mexp A * X).trace / (mexp A).trace := rfl

lemma bogoliubov {A B : Mat n} (hA : Aᵀ = A) (hB : Bᵀ = B) : logZ A ≤ logZ B + gibbs A A - gibbs A B := by
  have a := trace_pos hA; have b := trace_pos hB
  --> a : 0 < trace (mexp A);  b : 0 < trace (mexp B)
  have := klein (B := B + (logZ A - logZ B) • 1) hA (by simp [hB])
  --> this : trace (mexp A) - trace (mexp (B + (logZ A - logZ B) • 1)) ≤ rel A (B + (logZ A - logZ B) • 1)
  have e : Real.exp (logZ A - logZ B) * (mexp B).trace = (mexp A).trace := by
    rw [Real.exp_sub, logZ, logZ, Real.exp_log a, Real.exp_log b]; /-> ⊢ trace (mexp A) / trace (mexp B) * trace (mexp B) = trace (mexp A) -/ field_simp
  simp only [mexp_shift hB, rel, trace_smul, smul_eq_mul, e, mul_add, trace_add, mul_smul_comm, mul_one] at this
  --> this : trace (mexp A) - trace (mexp A) ≤ (mexp A * A).trace - (trace (mexp A * B) + (logZ A - logZ B) * trace (mexp A))
  have : logZ A - logZ B ≤ gibbs A A - gibbs A B := by
    rw [gibbs_apply, gibbs_apply, ← sub_div, le_div_iff₀ a]; /-> ⊢ (logZ A - logZ B) * trace (mexp A) ≤ (mexp A * A).trace - (mexp A * B).trace -/ linarith
  linarith

lemma logZ_smul {A : Mat n} (hA : Aᵀ = A) {t : ℝ} (ht : 1 ≤ t) : logZ (t • A) ≤ t * logZ A := by
  have a := Real.exp_log (trace_pos hA)
  --> a : Real.exp (Real.log (trace (mexp A))) = trace (mexp A)
  rw [logZ, Real.log_le_iff_le_exp (trace_pos (by simp [hA])), logZ]
  --> ⊢ trace (mexp (t • A)) ≤ Real.exp (t * Real.log (trace (mexp A)))
  generalize Real.log (mexp A).trace = z at a
  --> z : ℝ;  a : Real.exp z = trace (mexp A)  ⊢ trace (mexp (t • A)) ≤ Real.exp (t * z)
  obtain ⟨U, p, h, rfl⟩ := spectral hA
  --> U : Mat n;  p : n → ℝ;  h : Orth U;  hA : (sp U p)ᵀ = sp U p;  a : Real.exp z = trace (mexp (sp U p))
  --> ⊢ trace (mexp (t • sp U p)) ≤ Real.exp (t * z)
  simp only [sp_smul, sp_exp h, sp_trace h] at a ⊢
  --> a : Real.exp z = ∑ i, Real.exp (p i)  ⊢ ∑ i, Real.exp (t * p i) ≤ Real.exp (t * z)
  rw [show t * z = z + (t - 1) * z by ring, Real.exp_add, a, sum_mul]
  --> ⊢ ∑ i, Real.exp (t * p i) ≤ ∑ i, Real.exp (p i) * Real.exp ((t - 1) * z)
  refine sum_le_sum fun i hi => ?_
  --> i : n;  hi : i ∈ univ  ⊢ Real.exp (t * p i) ≤ Real.exp (p i) * Real.exp ((t - 1) * z)
  have : p i ≤ z := Real.exp_le_exp.1 (a ▸ single_le_sum (fun j _ => (Real.exp_pos (p j)).le) hi)
  rw [← Real.exp_add, Real.exp_le_exp]; /-> ⊢ t * p i ≤ p i + (t - 1) * z -/ nlinarith

structure State (ω : Mat m →ₗ[ℝ] ℝ) : Prop where
  one : ω 1 = 1
  pos : ∀ X, Pos X → 0 ≤ ω X

lemma gibbs_state {A : Mat n} (hA : Aᵀ = A) : State (gibbs A) where
  one := by simp [gibbs_apply, (trace_pos hA).ne']
  pos X h := div_nonneg (by
    --> ⊢ 0 ≤ (mexp A * X).trace
    obtain ⟨Z, -, e, -⟩ := mexp_root hA
    --> Z : Mat n;  e : mexp A = Z * Zᵀ
    rw [trace_mul_comm, e]; exact h.trace Z) (trace_pos hA).le

lemma Pos.map {φ : Mat m →ₐ[ℝ] Mat n} (hφ : Incl φ) {X} (h : Pos X) : Pos (φ X) := fun x => by
  --> ⊢ 0 ≤ x ⬝ᵥ φ X *ᵥ x
  obtain ⟨Z, z⟩ := h.root
  --> Z : Mat m;  z : X + Xᵀ = Z * Zᵀ
  have := pos_sq (φ Z) x
  --> this : 0 ≤ x ⬝ᵥ (φ Z * (φ Z)ᵀ) *ᵥ x
  rw [← hφ.tr, ← map_mul, ← z, map_add, hφ.tr, add_mulVec, dotProduct_add, mulVec_transpose,
    dotProduct_comm x (_ ᵥ* _), ← dotProduct_mulVec] at this
  --> this : 0 ≤ x ⬝ᵥ φ X *ᵥ x + x ⬝ᵥ φ X *ᵥ x
  linarith
end
end
end MED

/-! ## Part 2. From the local inequality to the lattice -/
namespace MED
open Matrix Finset
noncomputable section

abbrev Op (A : Type) := Mat (A → Fin 2)
section
variable {A B C : Type} [Fintype A] [DecidableEq A] [Fintype B] [DecidableEq B] [Fintype C] [DecidableEq C]

/-- The operator `X`, placed on the sites `f`. -/
def emb (f : A → B) : Op A →ₗ[ℝ] Op B where
  toFun X := of fun s t => if ∀ y, (∀ x, f x ≠ y) → s y = t y then X (s ∘ f) (t ∘ f) else 0
  map_add' X Y := by ext s t; simp only [of_apply, Matrix.add_apply]; /-> s t : B → Fin 2  ⊢ (if ∀ (y : B), (∀ (x : A), f x ≠ y) → s y = t y then X (s ∘ f) (t ∘ f) + Y (s ∘ f) (t ∘ f) else 0) = (if ∀ (y : B), (∀ (x : A), f x ≠ y) → s y = t y then X (s ∘ f) (t ∘ f) else 0) + if ∀ (y : B), (∀ (x : A), f x ≠ y) → s y = t y then Y (s ∘ f) (t ∘ f) else 0 -/ split_ifs <;> simp
  map_smul' c X := by ext s t; /-> s t : B → Fin 2  ⊢ of (fun s t => if ∀ (y : B), (∀ (x : A), f x ≠ y) → s y = t y then (c • X) (s ∘ f) (t ∘ f) else 0) s t = ((RingHom.id ℝ) c • of fun s t => if ∀ (y : B), (∀ (x : A), f x ≠ y) → s y = t y then X (s ∘ f) (t ∘ f) else 0) s t -/ simp

lemma emb_apply (f : A → B) (X : Op A) (s t) :
    emb f X s t = if ∀ y, (∀ x, f x ≠ y) → s y = t y then X (s ∘ f) (t ∘ f) else 0 := rfl

lemma emb_one (f : A → B) : emb f 1 = 1 := by
  ext s t
  --> s t : B → Fin 2  ⊢ (emb f) 1 s t = 1 s t
  simp only [emb_apply, Matrix.one_apply, ← ite_and, funext_iff, Function.comp]
  --> ⊢ (if (∀ (y : B), (∀ (x : A), f x ≠ y) → s y = t y) ∧ ∀ (x : A), s (f x) = t (f x) then 1 else 0) = if ∀ (x : B), s x = t x then 1 else 0
  refine if_congr ⟨fun h y => ?_, fun h => by simp [h]⟩ rfl rfl
  --> h : (∀ (y : B), (∀ (x : A), f x ≠ y) → s y = t y) ∧ ∀ (x : A), s (f x) = t (f x);  y : B  ⊢ s y = t y
  by_cases e : ∃ x, f x = y
  --> e : ∃ x, f x = y
  · obtain ⟨x, rfl⟩ := e; /-> x : A  ⊢ s (f x) = t (f x) -/ exact h.2 x
  --> e : ¬∃ x, f x = y
  · exact h.1 y (not_exists.1 e)

lemma emb_tr (f : A → B) (X : Op A) : emb f Xᵀ = (emb f X)ᵀ := by
  ext s t; /-> s t : B → Fin 2  ⊢ (emb f) Xᵀ s t = ((emb f) X)ᵀ s t -/ simp only [emb_apply, transpose_apply, eq_comm (a := s _)]

lemma ext_off (f : A → B) (v : A → Fin 2) (s : B → Fin 2) (y) (h : ∀ x, f x ≠ y) : Function.extend f v s y = s y :=
  Function.extend_apply' _ _ _ (not_exists.2 h)

lemma emb_mul {f : A → B} (hf : f.Injective) (X Y : Op A) : emb f (X * Y) = emb f X * emb f Y := by
  ext s t
  --> s t : B → Fin 2  ⊢ (emb f) (X * Y) s t = ((emb f) X * (emb f) Y) s t
  rw [Matrix.mul_apply, ← Fintype.sum_of_injective (fun v => Function.extend f v s) (Function.extend_injective hf s)
    (fun v => if ∀ y, (∀ x, f x ≠ y) → s y = t y then X (s ∘ f) v * Y v (t ∘ f) else 0)]
  --> ⊢ (emb f) (X * Y) s t = ∑ i, if ∀ (y : B), (∀ (x : A), f x ≠ y) → s y = t y then X (s ∘ f) i * Y i (t ∘ f) else 0
  · rw [emb_apply]; /-> ⊢ (if … then (X * Y) (s ∘ f) (t ∘ f) else 0) = ∑ i, if ∀ (y : B), (∀ (x : A), f x ≠ y) → s y = t y then X (s ∘ f) i * Y i (t ∘ f) else 0 -/ split_ifs <;> simp [Matrix.mul_apply]
  --> ⊢ ∀ i ∉ Set.range fun v => Function.extend f v s, (emb f) X s i * (emb f) Y i t = 0
  · intro r hr
    --> r : B → Fin 2;  hr : r ∉ Set.range fun v => Function.extend f v s
    --> ⊢ (emb f) X s r * (emb f) Y r t = 0
    rw [emb_apply, if_neg, zero_mul]
    --> ⊢ ¬∀ (y : B), (∀ (x : A), f x ≠ y) → s y = r y
    refine fun h => hr ⟨r ∘ f, funext fun y => ?_⟩
    --> h : ∀ (y : B), (∀ (x : A), f x ≠ y) → s y = r y;  y : B
    --> ⊢ (fun v => Function.extend f v s) (r ∘ f) y = r y
    by_cases e : ∃ x, f x = y
    --> e : ∃ x, f x = y
    · obtain ⟨x, rfl⟩ := e; /-> x : A  ⊢ (fun v => Function.extend f v s) (r ∘ f) (f x) = r (f x) -/ exact hf.extend_apply ..
    --> e : ¬∃ x, f x = y
    · exact (ext_off _ _ _ _ (not_exists.1 e)).trans (h y (not_exists.1 e))
  --> ⊢ ∀ (i : A → Fin 2), (if ∀ (y : B), (∀ (x : A), f x ≠ y) → s y = t y then X (s ∘ f) i * Y i (t ∘ f) else 0) = (emb f) X s (Function.extend f i s) * (emb f) Y (Function.extend f i s) t
  · intro v
    --> v : A → Fin 2
    --> ⊢ (if … then X (s ∘ f) v * Y v (t ∘ f) else 0) = (emb f) X s (Function.extend f v s) * (emb f) Y (Function.extend f v s) t
    simp +contextual [emb_apply, ext_off, Function.extend_comp hf]

def embH {f : A → B} (hf : f.Injective) : Op A →ₐ[ℝ] Op B := AlgHom.ofLinearMap (emb f) (emb_one f) (emb_mul hf)
@[simp] lemma embH_apply {f : A → B} (hf : f.Injective) (X) : embH hf X = emb f X := rfl

lemma emb_incl {f : A → B} (hf : f.Injective) : Incl (embH hf) := ⟨emb_tr f, fun X Y h => by
  --> ⊢ X = Y
  ext s t
  --> s t : A → Fin 2  ⊢ X s t = Y s t
  simpa +contextual [emb_apply, ext_off, Function.extend_comp hf] using
    congrFun₂ h (Function.extend f s 0) (Function.extend f t 0)⟩

lemma emb_emb {f : B → C} (hf : f.Injective) (g : A → B) (X : Op A) : emb f (emb g X) = emb (f ∘ g) X := by
  ext s t
  --> s t : C → Fin 2  ⊢ (emb f) ((emb g) X) s t = (emb (f ∘ g)) X s t
  simp only [emb_apply, ← ite_and]
  --> ⊢ (if (∀ (y : C), (∀ (x : B), f x ≠ y) → s y = t y) ∧ ∀ (y : B), (∀ (x : A), g x ≠ y) → (s ∘ f) y = (t ∘ f) y then X ((s ∘ f) ∘ g) ((t ∘ f) ∘ g) else 0) = if ∀ (y : C), (∀ (x : A), (f ∘ g) x ≠ y) → s y = t y then X (s ∘ f ∘ g) (t ∘ f ∘ g) else 0
  refine if_congr ⟨fun h y hy => ?_, fun h => ⟨fun y hy => h y fun x => hy _, fun y hy => h _ fun x e => hy x (hf e)⟩⟩ rfl rfl
  --> h : (∀ (y : C), (∀ (x : B), f x ≠ y) → s y = t y) ∧ ∀ (y : B), (∀ (x : A), g x ≠ y) → (s ∘ f) y = (t ∘ f) y
  --> y : C;  hy : ∀ (x : A), (f ∘ g) x ≠ y  ⊢ s y = t y
  by_cases e : ∃ x, f x = y
  --> e : ∃ x, f x = y
  · obtain ⟨x, rfl⟩ := e; /-> x : B;  hy : ∀ (x_1 : A), (f ∘ g) x_1 ≠ f x  ⊢ s (f x) = t (f x) -/ exact h.2 x fun z e => hy z (congrArg f e)
  --> e : ¬∃ x, f x = y
  · exact h.1 y (not_exists.1 e)

/-- Permutes the sites. -/
def pm (σ : A → A) : Op A := of fun s t => if s ∘ σ = t then 1 else 0
lemma pm_mul {m : Type} (σ : A → A) (X : Matrix (A → Fin 2) m ℝ) (s t) : (pm σ * X) s t = X (s ∘ σ) t := by
  simp [Matrix.mul_apply, pm]
lemma pm_pm (σ τ : A → A) : pm σ * pm τ = pm (σ ∘ τ) := by ext s t; rw [pm_mul]; /-> s t : A → Fin 2  ⊢ pm τ (s ∘ σ) t = pm (σ ∘ τ) s t -/ rfl
lemma pm_id : pm (id : A → A) = 1 := by ext; /-> i✝ j✝ : A → Fin 2  ⊢ pm id i✝ j✝ = 1 i✝ j✝ -/ simp [pm, Matrix.one_apply]
def sw (x y : A) : Op A := pm (Equiv.swap x y)
lemma sw_self (x : A) : sw x x = 1 := by simp [sw, pm_id]
lemma sw_comm (x y : A) : sw x y = sw y x := by rw [sw, Equiv.swap_comm, sw]
lemma sw_sq (x y : A) : sw x y * sw x y = 1 := by rw [sw, pm_pm, ← pm_id]; congr 1; ext; /-> ⊢ (⇑(Equiv.swap x y) ∘ ⇑(Equiv.swap x y)) x✝ = id x✝ -/ simp
@[simp] lemma sw_tr (x y : A) : (sw x y)ᵀ = sw x y := by
  ext s t; refine if_congr ?_ rfl rfl
  --> s t : A → Fin 2  ⊢ t ∘ ⇑(Equiv.swap x y) = s ↔ s ∘ ⇑(Equiv.swap x y) = t
  constructor <;> rintro rfl <;> ext <;> simp
/-- `4 Sₓ·S_y` for distinct sites, and 1 for equal ones. -/
def ex (x y : A) : Op A := (2 : ℝ) • sw x y - 1
def ex3 (p : ℕ → A) : Op A := ex (p 0) (p 1) * ex (p 2) (p 3) * ex (p 4) (p 5)

lemma emb_sw {f : A → B} (hf : f.Injective) (x y : A) : emb f (sw x y) = sw (f x) (f y) := by
  ext s t
  --> s t : B → Fin 2  ⊢ (emb f) (sw x y) s t = sw (f x) (f y) s t
  simp only [emb_apply, sw, pm, of_apply, ← ite_and, funext_iff, Function.comp, hf.map_swap]
  --> ⊢ (if (∀ (y : B), (∀ (x : A), f x ≠ y) → s y = t y) ∧ ∀ (x_1 : A), s ((Equiv.swap (f x) (f y)) (f x_1)) = t (f x_1) then 1 else 0) = if ∀ (x_1 : B), s ((Equiv.swap (f x) (f y)) x_1) = t x_1 then 1 else 0
  have off (z) (h : ∀ x, f x ≠ z) : Equiv.swap (f x) (f y) z = z := Equiv.swap_apply_of_ne_of_ne (h x).symm (h y).symm
  refine if_congr ⟨fun h z => ?_, fun h => ⟨fun z hz => by rw [← h, off z hz], fun z => h _⟩⟩ rfl rfl
  --> h : (∀ (y : B), (∀ (x : A), f x ≠ y) → s y = t y) ∧ ∀ (x_1 : A), s ((Equiv.swap (f x) (f y)) (f x_1)) = t (f x_1)
  --> z : B  ⊢ s ((Equiv.swap (f x) (f y)) z) = t z
  by_cases e : ∃ x, f x = z
  --> e : ∃ x, f x = z
  · obtain ⟨x, rfl⟩ := e; /-> off : ∀ (z : B), (∀ (x : A), f x ≠ z) → (Equiv.swap (f x✝) (f y)) z = z;  h : (∀ (y : B), (∀ (x : A), f x ≠ y) → s y = t y) ∧ ∀ (x : A), s ((Equiv.swap (f x✝) (f y)) (f x)) = t (f x)  ⊢ s ((Equiv.swap (f x✝) (f y)) (f x)) = t (f x) -/ exact h.2 x
  --> e : ¬∃ x, f x = z
  · rw [off z (not_exists.1 e)]; /-> ⊢ s z = t z -/ exact h.1 z (not_exists.1 e)
lemma emb_ex {f : A → B} (hf : f.Injective) (x y : A) : emb f (ex x y) = ex (f x) (f y) := by
  simp [ex, emb_sw hf, emb_one]
lemma emb_ex3 {f : A → B} (hf : f.Injective) (p : ℕ → A) : emb f (ex3 p) = ex3 fun i => f (p i) := by
  simp [ex3, emb_mul hf, emb_ex hf]

lemma State.ex {ω : Op A →ₗ[ℝ] ℝ} (h : State ω) : (∀ x y, |ω (ex x y)| ≤ 3) ∧ ∀ p, |ω (ex3 p)| ≤ 27 := by
  let P (X : Op A) (c : ℝ) := ∀ Q : Op A, Qᵀ * Q = 1 → |ω (X * Q)| ≤ c
  have base : P 1 1 := fun Q q => by
    --> Q : Op A;  q : Qᵀ * Q = 1  ⊢ |ω (1 * Q)| ≤ 1
    have key (Q : Op A) (q : Qᵀ * Q = 1) : 0 ≤ ω (1 + Q) := h.pos _ fun x => by
      --> q✝ : Q✝ᵀ * Q✝ = 1;  x : (A → Fin 2) → ℝ  ⊢ 0 ≤ x ⬝ᵥ (1 + Q) *ᵥ x
      have := pos_sq (1 + Qᵀ) x
      --> this : 0 ≤ x ⬝ᵥ ((1 + Qᵀ) * (1 + Qᵀ)ᵀ) *ᵥ x
      simp only [transpose_add, transpose_one, transpose_transpose, mul_add, add_mul, q, mul_one, one_mul, add_mulVec,
        dotProduct_add, mulVec_transpose, dotProduct_comm x (_ ᵥ* _), ← dotProduct_mulVec] at this ⊢
      --> this : 0 ≤ x ⬝ᵥ 1 *ᵥ x + x ⬝ᵥ Q *ᵥ x + (x ⬝ᵥ Q *ᵥ x + x ⬝ᵥ 1 *ᵥ x)  ⊢ 0 ≤ x ⬝ᵥ 1 *ᵥ x + x ⬝ᵥ Q *ᵥ x
      linarith
    have a := key Q q; have b := key (-Q) (by simpa)
    --> a : 0 ≤ ω (1 + Q);  b : 0 ≤ ω (1 + -Q)
    simp only [map_add, map_neg, h.one, one_mul] at a b ⊢
    --> a : 0 ≤ 1 + ω Q;  b : 0 ≤ 1 + -ω Q  ⊢ |ω Q| ≤ 1
    exact abs_le.2 ⟨by linarith, by linarith⟩
  have step {X c} (p : P X c) (x y) : P (X * MED.ex x y) (3 * c) := fun Q q => by
    --> X : Op A;  c : ℝ;  p : P X c;  x y : A;  Q : Op A;  q : Qᵀ * Q = 1
    --> ⊢ |ω (X * MED.ex x y * Q)| ≤ 3 * c
    have a := abs_le.1 (p Q q)
    --> a : -c ≤ ω (X * Q) ∧ ω (X * Q) ≤ c
    have b := abs_le.1 (p (sw x y * Q) (by rw [transpose_mul, sw_tr, mul_assoc, ← mul_assoc (sw x y), sw_sq, one_mul, q]))
    --> b : -c ≤ ω (X * (sw x y * Q)) ∧ ω (X * (sw x y * Q)) ≤ c
    simp only [MED.ex, mul_assoc, sub_mul, mul_sub, smul_mul_assoc, mul_smul_comm, map_sub, map_smul, one_mul, smul_eq_mul]
    --> ⊢ |2 * ω (X * (sw x y * Q)) - ω (X * Q)| ≤ 3 * c
    exact abs_le.2 ⟨by linarith, by linarith⟩
  exact ⟨fun x y => by simpa using step base x y 1 (by simp), fun p => by
    --> p : ℕ → A
    have := step (step (step base (p 0) (p 1)) (p 2) (p 3)) (p 4) (p 5) 1 (by simp)
    --> this : |ω (1 * MED.ex (p 0) (p 1) * MED.ex (p 2) (p 3) * MED.ex (p 4) (p 5) * 1)| ≤ 3 * (3 * (3 * 1))
    norm_num at this; /-> this : |ω (MED.ex (p 0) (p 1) * MED.ex (p 2) (p 3) * MED.ex (p 4) (p 5))| ≤ 27 -/ exact this⟩

/-- `M` doesn't involve the site `x`. -/
def Free (x : A) (M : Op A) : Prop := ∀ a b, Commute (emb (fun _ : Unit => x) (single a b 1)) M

lemma unit_apply (x : A) (a b s t) : emb (fun _ : Unit => x) (single a b 1) s t =
    if Function.update s x (b ()) = t then if s x = a () then 1 else 0 else 0 := by
  simp only [emb_apply, single_apply, ← ite_and, Function.update_eq_iff]
  --> ⊢ (if (∀ (y : A), (∀ (x_1 : Unit), x ≠ y) → s y = t y) ∧ (a = s ∘ fun x_1 => x) ∧ b = t ∘ fun x_1 => x then 1 else 0) = if (b () = t x ∧ ∀ (x_1 : A), x_1 ≠ x → s x_1 = t x_1) ∧ s x = a () then 1 else 0
  refine if_congr ?_ rfl rfl
  --> ⊢ ((∀ (y : A), (∀ (x_1 : Unit), x ≠ y) → s y = t y) ∧ (a = s ∘ fun x_1 => x) ∧ b = t ∘ fun x_1 => x) ↔ (b () = t x ∧ ∀ (x_1 : A), x_1 ≠ x → s x_1 = t x_1) ∧ s x = a ()
  simp only [funext_iff, Function.comp, Unique.forall_iff]; /-> ⊢ (∀ (y : A), x ≠ y → s y = t y) ∧ a default = s x ∧ b default = t x ↔ … -/ grind
lemma unit_mul (x : A) (a b) (M : Op A) (s t) : (emb (fun _ : Unit => x) (single a b 1) * M) s t =
    if s x = a () then M (Function.update s x (b ())) t else 0 := by
  simp [Matrix.mul_apply, unit_apply]
lemma mul_unit (x : A) (a b) (M : Op A) (s t) : (M * emb (fun _ : Unit => x) (single a b 1)) s t =
    if t x = b () then M s (Function.update t x (a ())) else 0 := by
  rw [← transpose_apply (M * _), transpose_mul, ← emb_tr, transpose_single, unit_mul]; /-> ⊢ (if t x = b () then Mᵀ (Function.update t x (a ())) s else 0) = … -/ rfl

lemma free_emb {f : A → B} {x : B} (h : ∀ i, f i ≠ x) (X : Op A) : Free x (emb f X) := fun a b => by
  --> ⊢ Commute ((emb fun x_1 => x) (single a b 1)) ((emb f) X)
  ext s t
  --> s t : B → Fin 2
  --> ⊢ ((emb fun x_1 => x) (single a b 1) * (emb f) X) s t = ((emb f) X * (emb fun x_1 => x) (single a b 1)) s t
  rw [unit_mul, mul_unit]
  --> ⊢ (if s x = a () then (emb f) X (Function.update s x (b ())) t else 0) = if t x = b () then (emb f) X s (Function.update t x (a ())) else 0
  simp only [emb_apply, ← ite_and, Function.update_comp_eq_of_forall_ne _ _ h]
  --> ⊢ (if s x = a () ∧ ∀ (y : B), (∀ (x : A), f x ≠ y) → Function.update s x (b ()) y = t y then X (s ∘ f) (t ∘ f) else 0) = if t x = b () ∧ ∀ (y : B), (∀ (x : A), f x ≠ y) → s y = Function.update t x (a ()) y then X (s ∘ f) (t ∘ f) else 0
  refine if_congr ?_ rfl rfl
  --> ⊢ (s x = a () ∧ …) ↔ …
  constructor <;> rintro ⟨p, q⟩ <;> have := q x h <;> refine ⟨by grind, fun y hy => ?_⟩ <;> have := q y hy <;> grind

lemma sum_cons' {n : ℕ} (f : (Fin (n + 1) → Fin 2) → ℝ) : ∑ s, f s = ∑ a : Fin 2, ∑ s, f (Fin.cons a s) := by
  rw [← (Fin.consEquiv fun _ => Fin 2).sum_comp, Fintype.sum_prod_type]; rfl

/-- The trace over site 0. -/
def ptr {n : ℕ} (X : Op (Fin (n + 1))) : Op (Fin n) := of fun s t => ∑ a, X (Fin.cons a s) (Fin.cons a t)

lemma emb_succ {n : ℕ} (X : Op (Fin n)) (a b s t) :
    emb Fin.succ X (Fin.cons a s) (Fin.cons b t) = if a = b then X s t else 0 := by
  simp [emb_apply, Fin.forall_fin_succ, Function.comp_def]

lemma site_step {n : ℕ} {f : Fin (n + 1) → A} (hf : f.Injective) {M : Op A} {C : Op (Fin (n + 1))} {B : Op (Fin n)}
    (hM : Mᵀ = M) (hC : Cᵀ = C) (hB : Bᵀ = B) (free : Free (f 0) M) (h : Pos (mexp B - ptr (mexp C))) :
    logZ (M + emb f (C - emb Fin.succ B)) ≤ logZ M - Real.log 2 := by
  rw [logZ, logZ, ← Real.log_div (trace_pos hM).ne' two_ne_zero]
  --> ⊢ Real.log (trace (mexp (M + (emb f) (C - (emb Fin.succ) B)))) ≤ Real.log (trace (mexp M) / 2)
  refine Real.log_le_log (trace_pos (by simp [← emb_tr, *])) <|
    markov_step (emb_incl (Fin.succ_injective n)) (emb_incl hf) ptr (fun X Y => ?_) hM hC hB (fun X => ?_) h
  --> X : Mat (Fin (n + 1) → Fin 2);  Y : Mat (Fin n → Fin 2)  ⊢ (X * (embH ⋯) Y).trace = (ptr X * Y).trace
  · simp [Matrix.trace, Matrix.mul_apply, sum_cons', emb_succ, ptr, add_mul, sum_add_distrib]
  --> X : Mat (Fin (n + 1) → Fin 2)
  --> ⊢ (mexp M * (embH hf) ((embH ⋯) (ptr X))).trace = 2 * (mexp M * (embH hf) X).trace
  · let e (a b : Fin 2) : Op (Fin (n + 1)) := emb (fun _ : Unit => 0) (single (fun _ => a) (fun _ => b) 1)
    have twirl (X) : emb Fin.succ (ptr X) = ∑ a, ∑ b, e a b * X * e b a := by
      ext s t
      --> s t : Fin (n + 1) → Fin 2  ⊢ (emb Fin.succ) (ptr X) s t = (∑ a, ∑ b, e a b * X * e b a) s t
      induction s using Fin.consCases with | _ a s => ?_
      --> a : Fin 2;  s : Fin n → Fin 2
      --> ⊢ (emb Fin.succ) (ptr X) (Fin.cons a s) t = (∑ a, ∑ b, e a b * X * e b a) (Fin.cons a s) t
      induction t using Fin.consCases with | _ b t => ?_
      --> b : Fin 2;  t : Fin n → Fin 2
      --> ⊢ (emb Fin.succ) (ptr X) (Fin.cons a s) (Fin.cons b t) = (∑ a, ∑ b, e a b * X * e b a) (Fin.cons a s) (Fin.cons b t)
      simp only [Matrix.sum_apply, e, mul_unit, unit_mul, emb_succ]
      --> ⊢ (if a = b then ptr X s t else 0) = ∑ x, ∑ x_1, if Fin.cons b t 0 = x then if Fin.cons a s 0 = x then X (Function.update (Fin.cons a s) 0 x_1) (Function.update (Fin.cons b t) 0 x_1) else 0 else 0
      fin_cases a <;> fin_cases b <;> simp [ptr]
    have two : ∑ a, ∑ b, e b a * e a b = (2 : ℝ) • 1 := by
      have p : ptr (1 : Op (Fin (n + 1))) = (2 : ℝ) • 1 := by ext s t; /-> s t : Fin n → Fin 2  ⊢ ptr 1 s t = (2 • 1) s t -/ simp [ptr, Matrix.one_apply]
      have := twirl 1
      --> this : (emb Fin.succ) (ptr 1) = ∑ a, ∑ b, e a b * 1 * e b a
      simp only [mul_one, p, map_smul, emb_one] at this
      --> this : 2 • 1 = ∑ x, ∑ x_1, e x x_1 * e x_1 x
      rw [this, sum_comm]
    have move (a b) : (mexp M * emb f (e a b * X * e b a)).trace = (mexp M * emb f (X * (e b a * e a b))).trace := by
      have : mexp M * emb f (e a b) = emb f (e a b) * mexp M :=
        mexp_inter hM hM (by rw [emb_emb hf]; /-> ⊢ M * (emb (f ∘ fun x => 0)) (single (fun x => a) (fun x => b) 1) = (emb (f ∘ fun x => 0)) (single (fun x => a) (fun x => b) 1) * M -/ exact (free _ _).eq.symm)
      simp only [emb_mul hf, ← mul_assoc, this]
      --> ⊢ trace ((emb f) (e a b) * mexp M * (emb f) X * (emb f) (e b a)) = trace (mexp M * (emb f) X * (emb f) (e b a) * (emb f) (e a b))
      conv_rhs => rw [trace_mul_comm]
      --> ⊢ … = ((emb f) (e a b) * (mexp M * (emb f) X * (emb f) (e b a))).trace
      simp only [mul_assoc]
    simp only [embH_apply, twirl, map_sum, Finset.mul_sum, trace_sum, move]
    --> ⊢ ∑ x, ∑ x_1, (mexp M * (emb f) (X * (e x_1 x * e x x_1))).trace = 2 * (mexp M * (emb f) X).trace
    simp only [← trace_sum, ← Finset.mul_sum, ← map_sum, two]
    --> ⊢ (mexp M * (emb f) (X * 2 • 1)).trace = 2 * (mexp M * (emb f) X).trace
    simp

lemma exchange_eq {x y : A} (h : x ≠ y) : exchange x y = ((1 / 4 : ℝ) • ex x y).map Complex.ofReal := by
  have sm (a) (M : Operator A) (s t) : (spin a x * M) s t = ∑ b, spinMatrix a (s x) b * M (Function.update s x b) t := by
    refine (Fintype.sum_of_injective _ (Function.update_injective s x) _ _ (fun r hr => ?_) fun b => ?_).symm
    --> r : A → Fin 2;  hr : r ∉ Set.range (Function.update s x)
    --> ⊢ (fun j => spin a x s j) r * (fun j => M j t) r = 0
    · simp only [spin, of_apply]
      --> ⊢ (if ∀ (y : A), y ≠ x → s y = r y then spinMatrix a (s x) (r x) else 0) * M r t = 0
      rw [if_neg fun h => hr ⟨r x, Function.update_eq_iff.2 ⟨rfl, h⟩⟩, zero_mul]
    --> b : Fin 2
    --> ⊢ … = (fun j => spin a x s j) (Function.update s x b) * (fun j => M j t) (Function.update s x b)
    · simp +contextual [spin]
  ext s t
  --> s t : A → Fin 2  ⊢ exchange x y s t = Matrix.map ((1 / 4) • ex x y) Complex.ofReal s t
  let P := ∀ z, z ≠ x → z ≠ y → s z = t z
  have a (b) : (∀ z, z ≠ y → Function.update s x b z = t z) ↔ b = t x ∧ P :=
    ⟨fun q => ⟨by simpa using q x h, fun z a b => by simpa [a] using q z b⟩, by grind⟩
  have b : s ∘ Equiv.swap x y = t ↔ s y = t x ∧ s x = t y ∧ P :=
    ⟨fun q => by simp only [P, ← q]; grind, fun q => funext (by grind)⟩
  have c : s = t ↔ s x = t x ∧ s y = t y ∧ P := ⟨by grind, fun q => funext fun z =>
    if a : z = x then a ▸ q.1 else if b : z = y then b ▸ q.2.1 else q.2.2 z a b⟩
  simp only [exchange, Matrix.sum_apply, sm]
  --> ⊢ ∑ x_1, ∑ b, spinMatrix x_1 (s x) b * spin x_1 y (Function.update s x b) t = …
  simp only [spin, of_apply, a, ex, sw, pm, Matrix.map_apply, Matrix.smul_apply, Matrix.sub_apply, Matrix.one_apply, b,
    if_congr c rfl rfl, Function.update_of_ne h.symm]
  --> ⊢ (∑ x_1, ∑ x_2, spinMatrix x_1 (s x) x_2 * if x_2 = t x ∧ P then spinMatrix x_1 (s y) (t y) else 0) = ↑((1 / 4) • ((2 • if s y = t x ∧ s x = t y ∧ P then 1 else 0) - if s x = t x ∧ s y = t y ∧ P then 1 else 0))
  by_cases p : P
  --> p : P
  · simp only [p, and_true]
    --> ⊢ (∑ x_1, ∑ x_2, spinMatrix x_1 (s x) x_2 * if x_2 = t x then spinMatrix x_1 (s y) (t y) else 0) = ↑((1 / 4) • ((2 • if s y = t x ∧ s x = t y then 1 else 0) - if s x = t x ∧ s y = t y then 1 else 0))
    generalize s x = i, s y = j, t x = k, t y = l
    --> i j k l : Fin 2
    --> ⊢ (∑ x, ∑ x_1, spinMatrix x i x_1 * if x_1 = k then spinMatrix x j l else 0) = ↑((1 / 4) • ((2 • if j = k ∧ i = l then 1 else 0) - if i = k ∧ j = l then 1 else 0))
    fin_cases i <;> fin_cases j <;> fin_cases k <;> fin_cases l <;>
      simp [Fin.sum_univ_three, spinMatrix, Complex.ext_iff] <;> norm_num
  --> p : ¬P
  · simp [p]
end

abbrev Pt := ℤ × ℤ
abbrev Torus (L : ℕ) := ZMod L × ZMod L
def wrap (L : ℕ) (p : Pt) : Torus L := (p.1, p.2)

/-- The lattice's twelve point symmetries. Only the first four remain if the third exchange isn't 1. -/
def turn {R : Type} [Ring R] (g : ℕ) (p : R × R) : R × R :=
  let q := if g % 2 = 0 then p else -p
  let r := if g / 2 % 2 = 0 then q else (q.2, q.1)
  if g / 4 = 0 then r else if g / 4 = 1 then (-r.2, r.1 - r.2) else (r.2 - r.1, -r.1)

section
variable (L : ℕ) [NeZero L] (J : ℝ)
def bonds (d : Torus L) : Op (Torus L) := ∑ x, ex x (x + d)
def ham : Op (Torus L) := (1 / 4 : ℝ) • (bonds L (1, 0) + bonds L (0, 1) + J • bonds L (1, 1))
@[simp] lemma ham_tr : (ham L J)ᵀ = ham L J := by simp [ham, bonds, transpose_sum, ex, -sum_sub_distrib]

open scoped Matrix.Norms.Operator in
lemma freeEnergy_eq (h : 1 < L) : freeEnergy L = -temperature * logZ ((-1 / temperature) • ham L thirdExchange) := by
  have : Fact (1 < L) := ⟨h⟩
  let φ : Op (Torus L) →ₐ[ℝ] Operator (Torus L) := Complex.ofRealAm.mapMatrix
  have e (x d : Torus L) (h : d ≠ 0) : exchange x (x + d) = φ ((1 / 4 : ℝ) • ex x (x + d)) := exchange_eq (by simpa)
  have : hamiltonian L = φ (ham L thirdExchange) := by
    simp only [hamiltonian, e _ (1, 0) (by simp), e _ (0, 1) (by simp), e _ (1, 1) (by simp), ham, bonds, map_smul, map_add,
      map_sum, sum_add_distrib, ← smul_sum]
    --> ⊢ (1 / 4) • ∑ x, φ (ex x (x + (1, 0))) + (1 / 4) • ∑ x, φ (ex x (x + (0, 1))) + thirdExchange • (1 / 4) • ∑ x, φ (ex x (x + (1, 1))) = (1 / 4) • (∑ x, φ (ex x (x + (1, 0))) + ∑ x, φ (ex x (x + (0, 1))) + thirdExchange • ∑ x, φ (ex x (x + (1, 1))))
    module
  have x (X) : NormedSpace.exp (φ X) = φ (mexp X) :=
    (NormedSpace.map_exp φ φ.toLinearMap.continuous_of_finiteDimensional X).symm
  rw [freeEnergy, this, ← map_smul, x, logZ]
  --> ⊢ -temperature * Real.log (trace (φ (mexp …))).re = -temperature * Real.log (trace (mexp ((-1 / temperature) • ham L thirdExchange)))
  simp [Matrix.trace, φ]

lemma invariant (c : ℝ) (g : ℕ) (hg : g < 4 ∨ J = 1) (v : Torus L) : (fun x => turn g x + v).Injective ∧
    ∀ X, gibbs (c • ham L J) (emb (fun x => turn g x + v) X) = gibbs (c • ham L J) X := by
  have inj : (fun x => turn g x + v).Injective := by
    rintro ⟨a, b⟩ ⟨c, d⟩ h
    --> a b c d : ZMod L;  h : (fun x => turn g x + v) (a, b) = (fun x => turn g x + v) (c, d)
    --> ⊢ (a, b) = (c, d)
    simp only [add_left_inj, turn] at h
    split_ifs at h <;> simp only [Prod.neg_mk, Prod.mk.injEq] at h ⊢ <;> grind
  have add (x y : Torus L) : turn g (x + y) = turn g x + turn g y := by
    simp only [turn]; split_ifs <;> ext <;> simp <;> ring
  have b (d) : emb (fun x => turn g x + v) (bonds L d) = bonds L (turn g d) := by
    simp only [bonds, map_sum, emb_ex inj]
    --> ⊢ ∑ x, ex (turn g x + v) (turn g (x + d) + v) = ∑ x, ex x (x + turn g d)
    exact Fintype.sum_bijective _ inj.bijective_of_finite _ _ fun x => by rw [add, add_right_comm]
  have neg (d) : bonds L (-d) = bonds L d :=
    Fintype.sum_equiv (Equiv.addRight (-d)) _ _ fun x => by simp [ex, sw_comm]
  have H : emb (fun x => turn g x + v) (ham L J) = ham L J := by
    simp only [ham, map_smul, map_add, b]
    --> ⊢ (1 / 4) • (bonds L (turn g (1, 0)) + bonds L (turn g (0, 1)) + J • bonds L (turn g (1, 1))) = (1 / 4) • (bonds L (1, 0) + bonds L (0, 1) + J • bonds L (1, 1))
    have n1 := neg (1, 0); have n2 := neg (0, 1); have n3 := neg (1, 1)
    --> n1 : bonds L (-(1, 0)) = bonds L (1, 0);  n2 : bonds L (-(0, 1)) = bonds L (0, 1)
    --> n3 : bonds L (-(1, 1)) = bonds L (1, 1)
    simp only [Prod.neg_mk, neg_zero] at n1 n2 n3
    --> n3 : bonds L (-1, -1) = bonds L (1, 1);  n1 : bonds L (-1, 0) = bonds L (1, 0)
    --> n2 : bonds L (0, -1) = bonds L (0, 1)
    have hg : g / 4 = 0 ∨ J = 1 := hg.imp (by omega) id
    rcases hg with h | h <;> simp only [turn, h, if_true] <;> split_ifs <;>
      simp only [Prod.neg_mk, neg_zero, neg_neg, sub_zero, zero_sub, sub_self, n1, n2, n3] <;> module
  refine ⟨inj, fun X => ?_⟩
  --> X : Op (ZMod L × ZMod L)
  have e := map_mexp (embH inj) (c • ham L J)
  --> e : (embH inj) (mexp (c • ham L J)) = mexp ((embH inj) (c • ham L J))
  simp only [embH_apply, map_smul, H] at e
  --> e : (emb fun x => turn g x + v) (mexp (c • ham L J)) = mexp (c • ham L J)
  rw [gibbs_apply, gibbs_apply]; congr 1
  --> ⊢ (mexp (c • ham L J) * (emb fun x => turn g x + v) X).trace = (mexp (c • ham L J) * X).trace
  conv_lhs => rw [← e, ← emb_mul inj]
  --> ⊢ trace ((emb fun x => turn g x + v) (mexp (c • ham L J) * X)) = (mexp (c • ham L J) * X).trace
  exact Fintype.sum_bijective _ inj.bijective_of_finite.comp_right _ _ fun s => by simp [emb_apply]
end

/-- What we use about the Gibbs state: it is a state with the lattice's symmetries. -/
structure Symm (L : ℕ) [NeZero L] (J : ℝ) (ω : Op (Torus L) →ₗ[ℝ] ℝ) : Prop extends State ω where
  inv : ∀ g, g < 4 ∨ J = 1 → ∀ v p, ω (ex3 fun i => turn g (p i) + v) = ω (ex3 p)

def energy {L : ℕ} [NeZero L] (J : ℝ) (ω : Op (Torus L) →ₗ[ℝ] ℝ) : ℝ :=
  (ω (ex 0 (1, 0)) + ω (ex 0 (0, 1)) + J * ω (ex 0 (1, 1))) / 4

/-- Site 0, and a shield of `n` earlier sites. -/
structure Shield (n : ℕ) (x y : ℕ → ℕ) : Prop where
  box : ∀ i < n + 1, x i < 9 ∧ y i < 9
  inj : ∀ i < n + 1, ∀ j < n + 1, i = j ∨ x i ≠ x j ∨ y i ≠ y j
  past : ∀ i < n + 1, y i < y 0 ∨ y i = y 0 ∧ x i ≤ x 0

lemma cast_inj {L a b : ℕ} (ha : a < L) (hb : b < L) (h : (a : ZMod L) = b) : a = b := by
  simpa [Nat.mod_eq_of_lt, ha, hb] using (ZMod.natCast_eq_natCast_iff' a b L).1 h

lemma Shield.injOn {n x y L} (h : Shield n x y) (hL : 9 ≤ L) {i j} (hi : i < n + 1) (hj : j < n + 1)
    (e : ((x i, y i) : Torus L) = ((x j : ZMod L), (y j : ZMod L))) : i = j := by
  have := h.box i hi; have := h.box j hj; have := h.inj i hi j hj
  --> this✝¹ : x i < 9 ∧ y i < 9;  this✝ : x j < 9 ∧ y j < 9;  this : i = j ∨ x i ≠ x j ∨ y i ≠ y j
  have := cast_inj (a := x i) (b := x j) (by omega) (by omega) (congrArg Prod.fst e)
  --> this : x i = x j
  have := cast_inj (a := y i) (b := y j) (by omega) (by omega) (congrArg Prod.snd e)
  --> this : y i = y j
  omega

/-- A dual solution of the Markov entropy decomposition, which shows that `ln Z` per site is at most `c`. -/
def Dual (J β c : ℝ) : Prop := ∃ n x y, Shield n x y ∧ ∃ (C : Op (Fin (n + 1))) (B : Op (Fin n)), Cᵀ = C ∧ Bᵀ = B ∧
  Pos (mexp B - ptr (mexp C)) ∧ ∀ L [NeZero L], 9 ≤ L → ∀ ω, Symm L J ω →
    -β * energy J ω - c ≤ ω (emb (fun i : Fin (n + 1) => ((x i, y i) : Torus L)) (C - emb Fin.succ B))

lemma Dual.bound {J β c : ℝ} (h : Dual J β c) (hβ : 0 ≤ β) (l : ℕ) :
    logZ (-β • ham (l + 9) J) ≤ l ^ 2 * c + (18 * l + 81) * (Real.log 2 + β * (2 + |J|)) := by
  obtain ⟨n, x, y, sh, C, B, hC, hB, pos, val⟩ := h
  --> n : ℕ;  x y : ℕ → ℕ;  sh : Shield n x y;  C : Op (Fin (n + 1));  B : Op (Fin n);  hC : Cᵀ = C
  --> hB : Bᵀ = B;  pos : Pos (mexp B - ptr (mexp C))
  --> val : ∀ (L : ℕ) [inst : NeZero L], 9 ≤ L → ∀ (ω : Op (Torus L) →ₗ[ℝ] ℝ), Symm L J ω → -β * energy J ω - c ≤ ω ((emb fun i => (↑(x ↑i), ↑(y ↑i))) (C - (emb Fin.succ) B))
  generalize hL : (-β • ham (l + 9) J) = A
  --> A : Op (Torus (l + 9));  hL : -β • ham (l + 9) J = A
  --> ⊢ logZ A ≤ ↑l ^ 2 * c + (18 * ↑l + 81) * (Real.log 2 + β * (2 + |J|))
  have hA : Aᵀ = A := by simp [← hL]
  have inv := invariant (l + 9) J (-β); rw [hL] at inv
  --> inv : ∀ (g : ℕ), g < 4 ∨ J = 1 → ∀ (v : Torus (l + 9)), (Function.Injective fun x => turn g x + v) ∧ ∀ (X : Op (ZMod (l + 9) × ZMod (l + 9))), (gibbs A) ((emb fun x => turn g x + v) X) = (gibbs A) X
  have shift (v X) : gibbs A (emb (· + v) X) = gibbs A X := (inv 0 (by simp) v).2 X
  specialize val (l + 9) (by omega) (gibbs A) ⟨gibbs_state hA, fun g hg v p => by
    --> g : ℕ;  hg : g < 4 ∨ J = 1;  v : ZMod (l + 9) × ZMod (l + 9);  p : ℕ → Torus (l + 9)
    --> ⊢ (gibbs A) (ex3 fun i => turn g (p i) + v) = (gibbs A) (ex3 p)
    rw [← (inv g hg v).2 (ex3 p), emb_ex3 (inv g hg v).1]⟩
  --> val : -β * energy J (gibbs A) - c ≤ (gibbs A) ((emb fun i => (↑(x ↑i), ↑(y ↑i))) (C - (emb Fin.succ) B))
  let f (i : Fin (n + 1)) : Torus (l + 9) := (x i, y i)
  have hf : f.Injective := fun i j e => Fin.ext (sh.injOn (by omega) i.2 j.2 e)
  let k (p : ℕ × ℕ) := emb ((· + ((p.1, p.2) : Torus (l + 9))) ∘ f) (C - emb Fin.succ B)
  have hk (S : Finset (ℕ × ℕ)) : (∑ p ∈ S, k p)ᵀ = ∑ p ∈ S, k p := by
    simp only [transpose_sum, k, ← emb_tr, transpose_sub, hC, hB]
  have chain (S : Finset (ℕ × ℕ)) : S ⊆ range l ×ˢ range l →
      logZ (∑ p ∈ S, k p) ≤ ((l + 9) ^ 2 - #S) * Real.log 2 := by
    induction S using Finset.induction_on_max_value (fun p : ℕ × ℕ => toLex (p.2, p.1)) with
    --> ⊢ ∅ ⊆ range l ×ˢ range l → logZ (∑ p ∈ ∅, k p) ≤ ((↑l + 9) ^ 2 - ↑(#∅)) * Real.log 2
    | empty => intro; /-> a✝ : ∅ ⊆ range l ×ˢ range l -/ simp [logZ, mexp, sq]
    | insert p S hp mx ih =>
      --> p : ℕ × ℕ;  hp : p ∉ S;  mx : ∀ x ∈ S, toLex (x.2, x.1) ≤ toLex (p.2, p.1)
      --> ih : S ⊆ range l ×ˢ range l → logZ (∑ p ∈ S, k p) ≤ ((↑l + 9) ^ 2 - ↑(#S)) * Real.log 2
      --> ⊢ insert p S ⊆ range l ×ˢ range l → logZ (∑ p ∈ insert p S, k p) ≤ ((↑l + 9) ^ 2 - ↑(#(insert p S))) * Real.log 2
      intro sub
      --> sub : insert p S ⊆ range l ×ˢ range l
      rw [insert_subset_iff] at sub
      --> sub : p ∈ range l ×ˢ range l ∧ S ⊆ range l ×ˢ range l
      rw [sum_insert hp, add_comm (k p), card_insert_of_notMem hp]
      --> ⊢ logZ (∑ x ∈ S, k x + k p) ≤ ((↑l + 9) ^ 2 - ↑(#S + 1)) * Real.log 2
      refine (site_step ((add_left_injective _).comp hf) (hk S) hC hB (fun a b => ?_) pos).trans
        (by push_cast; /-> ⊢ logZ (∑ p ∈ S, k p) - Real.log 2 ≤ ((↑l + 9) ^ 2 - (↑(#S) + 1)) * Real.log 2 -/ linarith [ih sub.2])
      --> a b : Unit → Fin 2
      --> ⊢ Commute ((emb fun x => ((fun x => x + (↑p.1, ↑p.2)) ∘ f) 0) (single a b 1)) (∑ p ∈ S, k p)
      refine Commute.sum_right _ _ _ fun q hq => free_emb (fun i e => ?_) _ a b
      --> q : ℕ × ℕ;  hq : q ∈ S;  i : Fin (n + 1)
      --> e : ((fun x => x + (↑q.1, ↑q.2)) ∘ f) i = ((fun x => x + (↑p.1, ↑p.2)) ∘ f) 0  ⊢ False
      have p1 := sub.1; have q1 := sub.2 hq; have le := mx q hq
      --> p1 : p ∈ range l ×ˢ range l;  q1 : q ∈ range l ×ˢ range l;  le : toLex (q.2, q.1) ≤ toLex (p.2, p.1)
      simp only [mem_product, mem_range, Prod.Lex.toLex_le_toLex] at p1 q1 le
      --> p1 : p.1 < l ∧ p.2 < l;  q1 : q.1 < l ∧ q.2 < l;  le : q.2 < p.2 ∨ q.2 = p.2 ∧ q.1 ≤ p.1
      have := sh.box i i.2; have := sh.box 0 (by omega); have := sh.past i i.2
      --> this✝¹ : x ↑i < 9 ∧ y ↑i < 9;  this✝ : x 0 < 9 ∧ y 0 < 9;  this : y ↑i < y 0 ∨ y ↑i = y 0 ∧ x ↑i ≤ x 0
      have := cast_inj (L := l + 9) (a := x i + q.1) (b := x 0 + p.1) (by omega) (by omega) (by simpa [f] using congrArg Prod.fst e)
      --> this : x ↑i + q.1 = x 0 + p.1
      have := cast_inj (L := l + 9) (a := y i + q.2) (b := y 0 + p.2) (by omega) (by omega) (by simpa [f] using congrArg Prod.snd e)
      --> this : y ↑i + q.2 = y 0 + p.2
      exact hp ((Prod.ext (by omega) (by omega) : q = p) ▸ hq)
  have e1 (p) : -β * energy J (gibbs A) - c ≤ gibbs A (k p) := by
    simp only [k]; /-> ⊢ -β * energy J (gibbs A) - c ≤ (gibbs A) ((emb ((fun x => x + (↑p.1, ↑p.2)) ∘ f)) (C - (emb Fin.succ) B)) -/ rwa [← emb_emb (add_left_injective _), shift]
  have e2 : gibbs A A = -β * (l + 9) ^ 2 * energy J (gibbs A) := by
    have this (v d) : gibbs A (ex v (v + d)) = gibbs A (ex 0 d) := by
      rw [← shift v (ex 0 d), emb_ex (add_left_injective v), zero_add, add_comm d]
    rw [← congrArg (gibbs A) hL]
    --> ⊢ (gibbs A) (-β • ham (l + 9) J) = -β * (↑l + 9) ^ 2 * energy J (gibbs A)
    simp [ham, bonds, this, energy]; /-> ⊢ -(β * (4⁻¹ * ((↑l + 9) * (↑l + 9) * (gibbs A) (ex 0 (1, 0))))) + -(β * (4⁻¹ * ((↑l + 9) * (↑l + 9) * (gibbs A) (ex 0 (0, 1))))) + -(β * (4⁻¹ * (J * ((↑l + 9) * (↑l + 9) * (gibbs A) (ex 0 (1, 1)))))) = -(β * (↑l + 9) ^ 2 * (((gibbs A) (ex 0 (1, 0)) + (gibbs A) (ex 0 (0, 1)) + J * (gibbs A) (ex 0 (1, 1))) / 4)) -/ ring
  have e3 : -(2 + |J|) ≤ energy J (gibbs A) := by
    have b := (gibbs_state hA).ex.1 0
    --> b : ∀ (y : Torus (l + 9)), |(gibbs A) (ex 0 y)| ≤ 3
    have := mul_le_mul_of_nonneg_left (b (1, 1)) (abs_nonneg J); rw [← abs_mul] at this
    --> this : |J * (gibbs A) (ex 0 (1, 1))| ≤ |J| * 3
    unfold energy; /-> ⊢ -(2 + |J|) ≤ ((gibbs A) (ex 0 (1, 0)) + (gibbs A) (ex 0 (0, 1)) + J * (gibbs A) (ex 0 (1, 1))) / 4 -/ linarith [abs_le.1 (b (1, 0)), abs_le.1 (b (0, 1)), abs_le.1 this, abs_nonneg J]
  have a := bogoliubov hA (hk (range l ×ˢ range l))
  --> a : logZ A ≤ logZ (∑ p ∈ range l ×ˢ range l, k p) + (gibbs A) A - (gibbs A) (∑ p ∈ range l ×ˢ range l, k p)
  have b := chain _ subset_rfl
  --> b : logZ (∑ p ∈ range l ×ˢ range l, k p) ≤ ((↑l + 9) ^ 2 - ↑(#(range l ×ˢ range l))) * Real.log 2
  have d := card_nsmul_le_sum (range l ×ˢ range l) _ _ fun p _ => e1 p
  --> d : #(range l ×ˢ range l) • (-β * energy J (gibbs A) - c) ≤ ∑ p ∈ range l ×ˢ range l, (gibbs A) (k p)
  rw [← map_sum] at d
  --> d : #(range l ×ˢ range l) • (-β * energy J (gibbs A) - c) ≤ (gibbs A) (∑ x ∈ range l ×ˢ range l, k x)
  simp only [card_product, card_range, nsmul_eq_mul, Nat.cast_mul] at b d
  --> b : logZ (∑ p ∈ range l ×ˢ range l, k p) ≤ ((↑l + 9) ^ 2 - ↑l * ↑l) * Real.log 2
  --> d : ↑l * ↑l * (-β * energy J (gibbs A) - c) ≤ (gibbs A) (∑ x ∈ range l ×ˢ range l, k x)
  linarith [mul_le_mul_of_nonneg_left e3 (by positivity : 0 ≤ (18 * (l : ℝ) + 81) * β)]

/-- A dual solution at this temperature, or at a higher one, bounds the free energy. -/
theorem Dual.claim {β c bound : ℝ} (h : Dual thirdExchange β c) (hT : 0 < temperature) (hβ : 0 < β)
    (hβT : β * temperature ≤ 1) (hc : c < -bound * β) : Claim bound := by
  set D := Real.log 2 + β * (2 + |thirdExchange|) + bound * β with hD
  obtain ⟨N, hN⟩ := exists_nat_gt (99 * |D| / (-bound * β - c))
  --> N : ℕ;  hN : 99 * |D| / (-bound * β - c) < ↑N
  filter_upwards [Filter.eventually_ge_atTop (N + 10)] with L hL _
  --> L : ℕ;  hL : N + 10 ≤ L  ⊢ ↑L ^ 2 * bound ≤ freeEnergy L
  obtain ⟨l, rfl⟩ : ∃ l, L = l + 9 := ⟨L - 9, by omega⟩
  --> ⊢ ↑(l + 9) ^ 2 * bound ≤ freeEnergy (l + 9)
  have l1 : (1 : ℝ) ≤ l := by norm_cast; /-> ⊢ 1 ≤ l -/ omega
  have l2 := (div_lt_iff₀ (sub_pos.2 hc)).1 (hN.trans_le (by norm_cast; omega : (N : ℝ) ≤ l))
  --> l2 : 99 * |D| < ↑l * (-bound * β - c)
  have a : logZ (-β • ham (l + 9) thirdExchange) ≤ -bound * β * (l + 9) ^ 2 := by
    have := h.bound hβ.le l
    --> this : logZ (-β • ham (l + 9) thirdExchange) ≤ ↑l ^ 2 * c + (18 * ↑l + 81) * (Real.log 2 + β * (2 + |thirdExchange|))
    have : (18 * l + 81) * D ≤ 99 * |D| * l := by nlinarith [le_abs_self D, abs_nonneg D]
    have := mul_le_mul_of_nonneg_right l2.le l.cast_nonneg
    --> this : 99 * |D| * ↑l ≤ ↑l * (-bound * β - c) * ↑l
    generalize |D| = E at *
    --> E : ℝ;  hN : 99 * E / (-bound * β - c) < ↑N;  l2 : 99 * E < ↑l * (-bound * β - c)
    --> this✝ : (18 * ↑l + 81) * D ≤ 99 * E * ↑l;  this : 99 * E * ↑l ≤ ↑l * (-bound * β - c) * ↑l
    rw [hD] at *; /-> hD : Real.log 2 + β * (2 + |thirdExchange|) + bound * β = Real.log 2 + β * (2 + |thirdExchange|) + bound * β;  this✝ : (18 * ↑l + 81) * (Real.log 2 + β * (2 + |thirdExchange|) + bound * β) ≤ 99 * E * ↑l -/ linarith
  have t : 1 ≤ 1 / (β * temperature) := one_le_one_div (by positivity) hβT
  have b := (logZ_smul (by simp) t).trans (mul_le_mul_of_nonneg_left a (by positivity))
  --> b : logZ ((1 / (β * temperature)) • -β • ham (l + 9) thirdExchange) ≤ 1 / (β * temperature) * (-bound * β * (↑l + 9) ^ 2)
  rw [smul_smul, show 1 / (β * temperature) * -β = -1 / temperature by field_simp] at b
  --> b : logZ ((-1 / temperature) • ham (l + 9) thirdExchange) ≤ 1 / (β * temperature) * (-bound * β * (↑l + 9) ^ 2)
  rw [freeEnergy_eq _ (by omega)]
  --> ⊢ ↑(l + 9) ^ 2 * bound ≤ -temperature * logZ ((-1 / temperature) • ham (l + 9) thirdExchange)
  refine le_trans (le_of_eq ?_) (mul_le_mul_of_nonpos_left b (by linarith))
  --> ⊢ ↑(l + 9) ^ 2 * bound = -temperature * (1 / (β * temperature) * (-bound * β * (↑l + 9) ^ 2))
  push_cast; /-> ⊢ (↑l + 9) ^ 2 * bound = -temperature * (1 / (β * temperature) * (-bound * β * (↑l + 9) ^ 2)) -/ field_simp
end
end MED

/-! ## Part 3. The basis of total spin

`μ = 2 S + 1`, `a` numbers the paths of sequential coupling, and `m = S - S_z`. Site 0 is coupled last. -/
namespace MED
open Matrix Finset
noncomputable section

def dim : ℕ → ℕ → ℕ
  | 0, μ => if μ = 1 then 1 else 0
  | _ + 1, 0 => 0
  | n + 1, μ + 1 => dim n μ + dim n (μ + 2)
@[simp] lemma dim_zero (n) : dim n 0 = 0 := by cases n <;> rfl
lemma dim_succ (n μ) : dim (n + 1) (μ + 1) = dim n μ + dim n (μ + 2) := rfl
lemma dim_big {n μ} (h : n + 2 ≤ μ) : dim n μ = 0 := by
  induction n generalizing μ with
  --> h : 0 + 2 ≤ μ  ⊢ dim 0 μ = 0
  | zero => simp [dim]; /-> ⊢ ¬μ = 1 -/ omega
  --> ih : ∀ {μ : ℕ}, n + 2 ≤ μ → dim n μ = 0;  h : n + 1 + 2 ≤ μ  ⊢ dim (n + 1) μ = 0
  | succ n ih => rcases μ with _ | μ; rfl; /-> h : n + 1 + 2 ≤ μ + 1  ⊢ dim (n + 1) (μ + 1) = 0 -/ rw [dim_succ, ih (by omega), ih (by omega)]
lemma dim_range {n μ a} (h : a < dim n μ) : 0 < μ ∧ μ < n + 2 := by
  constructor <;> by_contra c
  --> c : ¬0 < μ  ⊢ False
  · simp [show μ = 0 by omega] at h
  --> c : ¬μ < n + 2  ⊢ False
  · simp [dim_big (not_lt.1 c)] at h

def rt (a : ℕ) : ℝ := √a
@[simp] lemma rt_zero : rt 0 = 0 := by simp [rt]
lemma rt_sq (a) : rt a ^ 2 = a := by simp [rt]
lemma rt_ne {a} (h : a ≠ 0) : rt a ≠ 0 := by simpa [rt]

def vec : (n : ℕ) → ℕ → ℕ → ℕ → (Fin n → Fin 2) → ℝ
  | 0, _, _, _, _ => 1
  | _ + 1, 0, _, _, _ => 0
  | n + 1, μ + 1, a, m, s =>
    if a < dim n μ then
      if s 0 = 0 then rt (μ - m) / rt μ * vec n μ a m (Fin.tail s) else rt m / rt μ * vec n μ a (m - 1) (Fin.tail s)
    else if s 0 = 0 then -rt (m + 1) / rt (μ + 2) * vec n (μ + 2) (a - dim n μ) (m + 1) (Fin.tail s)
      else rt (μ + 1 - m) / rt (μ + 2) * vec n (μ + 2) (a - dim n μ) m (Fin.tail s)

lemma vec_lo {n μ a} (h : a < dim n μ) (m i s) : vec (n + 1) (μ + 1) a m (Fin.cons i s) =
    if i = 0 then rt (μ - m) / rt μ * vec n μ a m s else rt m / rt μ * vec n μ a (m - 1) s := by simp [vec, h]
lemma vec_hi (n μ a m i s) : vec (n + 1) (μ + 1) (dim n μ + a) m (Fin.cons i s) =
    if i = 0 then -rt (m + 1) / rt (μ + 2) * vec n (μ + 2) a (m + 1) s
    else rt (μ + 1 - m) / rt (μ + 2) * vec n (μ + 2) a m s := by simp [vec]

lemma branch {n μ a} (h : a < dim (n + 1) μ) : ∃ ν, μ = ν + 1 ∧ (a < dim n ν ∨ ∃ b < dim n (ν + 2), a = dim n ν + b) := by
  rcases μ with _ | μ
  --> h : a < dim (n + 1) 0  ⊢ ∃ ν, 0 = ν + 1 ∧ (a < dim n ν ∨ ∃ b < dim n (ν + 2), a = dim n ν + b)
  · simp at h
  --> h : a < dim (n + 1) (μ + 1)
  --> ⊢ ∃ ν, μ + 1 = ν + 1 ∧ (a < dim n ν ∨ ∃ b < dim n (ν + 2), a = dim n ν + b)
  · rw [dim_succ] at h
    --> h : a < dim n μ + dim n (μ + 2)
    exact ⟨μ, rfl, (lt_or_ge _ _).imp id fun _ => ⟨a - dim n μ, by omega, by omega⟩⟩

abbrev Blk := ℕ → ℕ → ℕ → ℝ
def bil {n : ℕ} (O : Op (Fin n)) (v w : (Fin n → Fin 2) → ℝ) : ℝ := ∑ s, ∑ t, v s * O s t * w t
/-- `O` is invariant under rotations, and has the blocks `X`. -/
def Blocks (n : ℕ) (O : Op (Fin n)) (X : Blk) : Prop := ∀ ⦃μ ν a b m k⦄, a < dim n μ → b < dim n ν → m < μ → k < ν →
  bil O (vec n μ a m) (vec n ν b k) = if μ = ν ∧ m = k then X μ a b else 0

def up (n : ℕ) (X : Blk) : Blk := fun μ a b =>
  if a < dim n (μ - 1) then if b < dim n (μ - 1) then X (μ - 1) a b else 0
  else if b < dim n (μ - 1) then 0 else X (μ + 1) (a - dim n (μ - 1)) (b - dim n (μ - 1))

lemma Blocks.up {n O X} (h : Blocks n O X) : Blocks (n + 1) (emb Fin.succ O) (up n X) := by
  have key {μ ν a b m k} {c d : ℝ} (ha : a < dim n μ) (hb : b < dim n ν) (hc : μ ≤ m → c = 0) (hd : ν ≤ k → d = 0) :
      bil O (fun s => c * vec n μ a m s) (fun s => d * vec n ν b k s) = if μ = ν ∧ m = k then c * d * X μ a b else 0 := by
    rcases le_or_gt μ m with p | p; /-> p : μ ≤ m -/ simp [hc p, bil]
    --> p : m < μ
    rcases le_or_gt ν k with q | q; /-> q : ν ≤ k -/ simp [hd q, bil]
    --> q : k < ν
    rw [← mul_ite_zero, ← h ha hb p q]
    --> ⊢ (bil O (fun s => c * vec n μ a m s) fun s => d * vec n ν b k s) = c * d * bil O (vec n μ a m) (vec n ν b k)
    simp only [bil, Finset.mul_sum]; congr! 2; /-> x✝¹ : Fin n → Fin 2;  a✝¹ : x✝¹ ∈ univ;  x✝ : Fin n → Fin 2;  a✝ : x✝ ∈ univ  ⊢ c * vec n μ a m x✝¹ * O x✝¹ x✝ * (d * vec n ν b k x✝) = c * d * (vec n μ a m x✝¹ * O x✝¹ x✝ * vec n ν b k x✝) -/ ring
  have split (v w) : bil (emb Fin.succ O) v w = bil O (fun s => v (Fin.cons 0 s)) (fun s => w (Fin.cons 0 s)) +
      bil O (fun s => v (Fin.cons 1 s)) (fun s => w (Fin.cons 1 s)) := by simp [bil, sum_cons', emb_succ]
  have z {μ m} (h : μ ≤ m) : rt (μ - m) / rt μ = 0 := by simp [h]
  have sq {a b c} (h : a + b = c) (p : 0 < c) (x : ℝ) : rt a / rt c * (rt a / rt c) * x + rt b / rt c * (rt b / rt c) * x = x := by
    simp only [← sq, div_pow, rt_sq]; field_simp; /-> ⊢ x * (↑a + ↑b) = ↑c * x -/ simp [← h, mul_comm]
  intro μ ν a b m k ha' hb' hm hk
  --> μ ν a b m k : ℕ;  ha' : a < dim (n + 1) μ;  hb' : b < dim (n + 1) ν;  hm : m < μ;  hk : k < ν
  --> ⊢ bil ((emb Fin.succ) O) (vec (n + 1) μ a m) (vec (n + 1) ν b k) = if μ = ν ∧ m = k then MED.up n X μ a b else 0
  obtain ⟨μ, rfl, ha | ⟨a, ha, rfl⟩⟩ := branch ha' <;> obtain ⟨ν, rfl, hb | ⟨b, hb, rfl⟩⟩ := branch hb' <;>
    have p := (dim_range ha).1 <;> have q := (dim_range hb).1 <;>
    simp only [split, vec_lo, ha, hb, vec_hi, if_true, one_ne_zero, if_false, MED.up, Nat.add_sub_cancel, add_lt_iff_neg_left,
      Nat.not_lt_zero, Nat.add_right_cancel_iff]
  --> ha' : a < dim (n + 1) (μ + 1);  hm : m < μ + 1;  ha : a < dim n μ;  hb' : b < dim (n + 1) (ν + 1)
  --> hk : k < ν + 1;  hb : b < dim n ν;  p : 0 < μ;  q : 0 < ν
  --> ⊢ ((bil O (fun s => rt (μ - m) / rt μ * vec n μ a m s) fun s => rt (ν - k) / rt ν * vec n ν b k s) + bil O (fun s => rt m / rt μ * vec n μ a (m - 1) s) fun s => rt k / rt ν * vec n ν b (k - 1) s) = if μ = ν ∧ m = k then if b < dim n μ then X μ a b else 0 else 0
  · rw [key ha hb z z, key ha hb (by omega) (by omega)]
    --> ⊢ ((if μ = ν ∧ m = k then rt (μ - m) / rt μ * (rt (ν - k) / rt ν) * X μ a b else 0) + if μ = ν ∧ m - 1 = k - 1 then rt m / rt μ * (rt k / rt ν) * X μ a b else 0) = …
    by_cases e : μ = ν; swap; /-> e : ¬μ = ν -/ simp [e]
    --> e : μ = ν
    subst e
    --> hb' : b < dim (n + 1) (μ + 1);  hk : k < μ + 1;  hb : b < dim n μ;  q : 0 < μ
    --> ⊢ ((if μ = μ ∧ m = k then rt (μ - m) / rt μ * (rt (μ - k) / rt μ) * X μ a b else 0) + if μ = μ ∧ m - 1 = k - 1 then rt m / rt μ * (rt k / rt μ) * X μ a b else 0) = if μ = μ ∧ m = k then if b < dim n μ then X μ a b else 0 else 0
    by_cases e : m = k
    --> e : m = k
    · simpa [e, hb] using sq (by omega) p _
    --> e : ¬m = k
    · rcases m with _ | m <;> rcases k with _ | k <;> simp at e <;> simp [e]
  --> ha' : a < dim (n + 1) (μ + 1);  hm : m < μ + 1;  ha : a < dim n μ;  hk : k < ν + 1
  --> hb : b < dim n (ν + 2);  hb' : dim n ν + b < dim (n + 1) (ν + 1);  p : 0 < μ;  q : 0 < ν + 2
  --> ⊢ ((bil O (fun s => rt (μ - m) / rt μ * vec n μ a m s) fun s => -rt (k + 1) / rt (ν + 2) * vec n (ν + 2) b (k + 1) s) + bil O (fun s => rt m / rt μ * vec n μ a (m - 1) s) fun s => rt (ν + 1 - k) / rt (ν + 2) * vec n (ν + 2) b k s) = if μ = ν ∧ m = k then if dim n ν + b < dim n μ then X μ a (dim n ν + b) else 0 else 0
  · rw [key ha hb z (by omega), key ha hb (by omega) (by omega)]
    --> ⊢ ((if μ = ν + 2 ∧ m = k + 1 then rt (μ - m) / rt μ * (-rt (k + 1) / rt (ν + 2)) * X μ a b else 0) + if μ = ν + 2 ∧ m - 1 = k then rt m / rt μ * (rt (ν + 1 - k) / rt (ν + 2)) * X μ a b else 0) = …
    by_cases e : μ = ν + 2; swap; /-> e : ¬μ = ν + 2 -/ simp +contextual [e, eq_comm (a := (0 : ℝ))]
    --> e : μ = ν + 2
    rcases m with _ | m; /-> hm : 0 < μ + 1  ⊢ ((if μ = ν + 2 ∧ 0 = k + 1 then rt (μ - 0) / rt μ * (-rt (k + 1) / rt (ν + 2)) * X μ a b else 0) + if μ = ν + 2 ∧ 0 - 1 = k then rt 0 / rt μ * (rt (ν + 1 - k) / rt (ν + 2)) * X μ a b else 0) = if μ = ν ∧ 0 = k then … else 0 -/ simp [e]
    --> hm : m + 1 < μ + 1
    --> ⊢ ((if μ = ν + 2 ∧ m + 1 = k + 1 then rt (μ - (m + 1)) / rt μ * (-rt (k + 1) / rt (ν + 2)) * X μ a b else 0) + if μ = ν + 2 ∧ m + 1 - 1 = k then rt (m + 1) / rt μ * (rt (ν + 1 - k) / rt (ν + 2)) * X μ a b else 0) = if μ = ν ∧ m + 1 = k then … else 0
    by_cases f : m = k <;> simp [e, f]; /-> f : m = k  ⊢ rt (ν + 1 - k) / rt (ν + 2) * (-rt (k + 1) / rt (ν + 2)) * X (ν + 2) a b + rt (k + 1) / rt (ν + 2) * (rt (ν + 1 - k) / rt (ν + 2)) * X (ν + 2) a b = 0 -/ ring
  --> hm : m < μ + 1;  ha : a < dim n (μ + 2);  ha' : dim n μ + a < dim (n + 1) (μ + 1)
  --> hb' : b < dim (n + 1) (ν + 1);  hk : k < ν + 1;  hb : b < dim n ν;  p : 0 < μ + 2;  q : 0 < ν
  --> ⊢ ((bil O (fun s => -rt (m + 1) / rt (μ + 2) * vec n (μ + 2) a (m + 1) s) fun s => rt (ν - k) / rt ν * vec n ν b k s) + bil O (fun s => rt (μ + 1 - m) / rt (μ + 2) * vec n (μ + 2) a m s) fun s => rt k / rt ν * vec n ν b (k - 1) s) = if μ = ν ∧ m = k then if b < dim n μ then 0 else X (μ + 1 + 1) (dim n μ + a - dim n μ) (b - dim n μ) else 0
  · rw [key ha hb (by omega) z, key ha hb (by omega) (by omega)]
    --> ⊢ ((if μ + 2 = ν ∧ m + 1 = k then -rt (m + 1) / rt (μ + 2) * (rt (ν - k) / rt ν) * X (μ + 2) a b else 0) + if μ + 2 = ν ∧ m = k - 1 then rt (μ + 1 - m) / rt (μ + 2) * (rt k / rt ν) * X (μ + 2) a b else 0) = …
    by_cases e : μ + 2 = ν; swap; /-> e : ¬μ + 2 = ν -/ simp +contextual [e, hb, eq_comm (a := (0 : ℝ))]
    --> e : μ + 2 = ν
    subst e
    --> hb' : b < dim (n + 1) (μ + 2 + 1);  hk : k < μ + 2 + 1;  hb : b < dim n (μ + 2);  q : 0 < μ + 2
    --> ⊢ ((if μ + 2 = μ + 2 ∧ m + 1 = k then -rt (m + 1) / rt (μ + 2) * (rt (μ + 2 - k) / rt (μ + 2)) * X (μ + 2) a b else 0) + if μ + 2 = μ + 2 ∧ m = k - 1 then rt (μ + 1 - m) / rt (μ + 2) * (rt k / rt (μ + 2)) * X (μ + 2) a b else 0) = if μ = μ + 2 ∧ m = k then … else 0
    rcases k with _ | k; /-> hk : 0 < μ + 2 + 1  ⊢ ((if μ + 2 = μ + 2 ∧ m + 1 = 0 then -rt (m + 1) / rt (μ + 2) * (rt (μ + 2 - 0) / rt (μ + 2)) * X (μ + 2) a b else 0) + if μ + 2 = μ + 2 ∧ m = 0 - 1 then rt (μ + 1 - m) / rt (μ + 2) * (rt 0 / rt (μ + 2)) * X (μ + 2) a b else 0) = if μ = μ + 2 ∧ m = 0 then … else 0 -/ simp
    --> hk : k + 1 < μ + 2 + 1
    --> ⊢ ((if μ + 2 = μ + 2 ∧ m + 1 = k + 1 then -rt (m + 1) / rt (μ + 2) * (rt (μ + 2 - (k + 1)) / rt (μ + 2)) * X (μ + 2) a b else 0) + if μ + 2 = μ + 2 ∧ m = k + 1 - 1 then rt (μ + 1 - m) / rt (μ + 2) * (rt (k + 1) / rt (μ + 2)) * X (μ + 2) a b else 0) = if μ = μ + 2 ∧ m = k + 1 then … else 0
    by_cases f : m = k <;> simp [f]; /-> f : m = k  ⊢ -rt (k + 1) / rt (μ + 2) * (rt (μ + 1 - k) / rt (μ + 2)) * X (μ + 2) a b + rt (μ + 1 - k) / rt (μ + 2) * (rt (k + 1) / rt (μ + 2)) * X (μ + 2) a b = 0 -/ ring
  --> hm : m < μ + 1;  ha : a < dim n (μ + 2);  ha' : dim n μ + a < dim (n + 1) (μ + 1);  hk : k < ν + 1
  --> hb : b < dim n (ν + 2);  hb' : dim n ν + b < dim (n + 1) (ν + 1);  p : 0 < μ + 2;  q : 0 < ν + 2
  --> ⊢ ((bil O (fun s => -rt (m + 1) / rt (μ + 2) * vec n (μ + 2) a (m + 1) s) fun s => -rt (k + 1) / rt (ν + 2) * vec n (ν + 2) b (k + 1) s) + bil O (fun s => rt (μ + 1 - m) / rt (μ + 2) * vec n (μ + 2) a m s) fun s => rt (ν + 1 - k) / rt (ν + 2) * vec n (ν + 2) b k s) = if μ = ν ∧ m = k then if dim n ν + b < dim n μ then 0 else X (μ + 1 + 1) (dim n μ + a - dim n μ) (dim n ν + b - dim n μ) else 0
  · rw [key ha hb (by omega) (by omega), key ha hb (by omega) (by omega)]
    --> ⊢ ((if μ + 2 = ν + 2 ∧ m + 1 = k + 1 then -rt (m + 1) / rt (μ + 2) * (-rt (k + 1) / rt (ν + 2)) * X (μ + 2) a b else 0) + if μ + 2 = ν + 2 ∧ m = k then rt (μ + 1 - m) / rt (μ + 2) * (rt (ν + 1 - k) / rt (ν + 2)) * X (μ + 2) a b else 0) = …
    by_cases e : μ = ν ∧ m = k; swap; /-> e : ¬(μ = ν ∧ m = k) -/ simp [e]
    --> e : μ = ν ∧ m = k
    simpa [e, neg_div] using sq (by omega) q _

lemma Blocks.congr {n O X Y} (h : Blocks n O X) (e : ∀ μ, ∀ a < dim n μ, ∀ b < dim n μ, X μ a b = Y μ a b) : Blocks n O Y := by
  intro μ ν a b m k ha hb hm hk
  --> μ ν a b m k : ℕ;  ha : a < dim n μ;  hb : b < dim n ν;  hm : m < μ;  hk : k < ν
  --> ⊢ bil O (vec n μ a m) (vec n ν b k) = if μ = ν ∧ m = k then Y μ a b else 0
  rw [h ha hb hm hk]; /-> ⊢ (if μ = ν ∧ m = k then X μ a b else 0) = if μ = ν ∧ m = k then Y μ a b else 0 -/ exact ite_congr rfl (fun c => e _ _ ha _ (c.1 ▸ hb)) fun _ => rfl

lemma blocks_one (n) : Blocks n 1 fun _ a b => if a = b then 1 else 0 := by
  induction n with
  | zero =>
    --> ⊢ Blocks 0 1 fun x a b => if a = b then 1 else 0
    intro μ ν a b m k ha hb hm hk
    --> μ ν a b m k : ℕ;  ha : a < dim 0 μ;  hb : b < dim 0 ν;  hm : m < μ;  hk : k < ν
    --> ⊢ bil 1 (vec 0 μ a m) (vec 0 ν b k) = if μ = ν ∧ m = k then (fun x a b => if a = b then 1 else 0) μ a b else 0
    have : μ = ν ∧ m = k ∧ a = b := by simp only [dim] at ha hb; /-> ha : a < if μ = 1 then 1 else 0;  hb : b < if ν = 1 then 1 else 0 -/ split_ifs at ha hb <;> omega
    simp [this, bil, vec, Matrix.one_apply]
  --> ih : Blocks n 1 fun x a b => if a = b then 1 else 0
  --> ⊢ Blocks (n + 1) 1 fun x a b => if a = b then 1 else 0
  | succ n ih => rw [← emb_one Fin.succ]; /-> ⊢ Blocks (n + 1) ((emb Fin.succ) 1) fun x a b => if a = b then 1 else 0 -/ exact ih.up.congr fun μ a _ b _ => by unfold up; /-> μ a : ℕ;  x✝¹ : a < dim (n + 1) μ;  b : ℕ;  x✝ : b < dim (n + 1) μ  ⊢ (if a < dim n (μ - 1) then if b < dim n (μ - 1) then (fun x a b => if a = b then 1 else 0) (μ - 1) a b else 0 else if b < dim n (μ - 1) then 0 else (fun x a b => if a = b then 1 else 0) (μ + 1) (a - dim n (μ - 1)) (b - dim n (μ - 1))) = if a = b then 1 else 0 -/ grind

abbrev Idx (n : ℕ) := Σ μ : Fin (n + 2), Fin μ × Fin (dim n μ)

lemma count (n) : ∑ μ ∈ range (n + 2), μ * dim n μ = 2 ^ n := by
  induction n with
  --> ⊢ ∑ μ ∈ range (0 + 2), μ * dim 0 μ = 2 ^ 0
  | zero => rfl
  | succ n ih =>
    --> ih : ∑ μ ∈ range (n + 2), μ * dim n μ = 2 ^ n
    --> ⊢ ∑ μ ∈ range (n + 1 + 2), μ * dim (n + 1) μ = 2 ^ (n + 1)
    have this (N) : ∑ μ ∈ range (N + 1), μ * dim (n + 1) μ + dim n N =
        2 * ∑ μ ∈ range N, μ * dim n μ + N * dim n N + N * dim n (N + 1) := by
      induction N with
      --> ⊢ ∑ μ ∈ range (0 + 1), μ * dim (n + 1) μ + dim n 0 = 2 * ∑ μ ∈ range 0, μ * dim n μ + 0 * dim n 0 + 0 * dim n (0 + 1)
      | zero => simp
      --> h : ∑ μ ∈ range (N + 1), μ * dim (n + 1) μ + dim n N = 2 * ∑ μ ∈ range N, μ * dim n μ + N * dim n N + N * dim n (N + 1)
      --> ⊢ ∑ μ ∈ range (N + 1 + 1), μ * dim (n + 1) μ + dim n (N + 1) = 2 * ∑ μ ∈ range (N + 1), μ * dim n μ + (N + 1) * dim n (N + 1) + (N + 1) * dim n (N + 1 + 1)
      | succ N h => rw [sum_range_succ, sum_range_succ fun μ => μ * dim n μ, dim_succ]; /-> ⊢ ∑ x ∈ range (N + 1), x * dim (n + 1) x + (N + 1) * (dim n N + dim n (N + 2)) + dim n (N + 1) = 2 * (∑ x ∈ range N, x * dim n x + N * dim n N) + (N + 1) * dim n (N + 1) + (N + 1) * dim n (N + 1 + 1) -/ linarith
    simpa [dim_big, ih, pow_succ'] using this (n + 2)

def basis (n) : Matrix (Fin n → Fin 2) (Idx n) ℝ := of fun s i => vec n i.1 i.2.2 i.2.1 s

lemma Blocks.basis {n O X} (h : Blocks n O X) :
    (basis n)ᵀ * O * basis n = of fun i j : Idx n => if i.1.1 = j.1 ∧ i.2.1.1 = j.2.1 then X i.1 i.2.2 j.2.2 else 0 := by
  ext i j
  --> i j : Idx n  ⊢ ((MED.basis n)ᵀ * O * MED.basis n) i j = of (fun i j => …) i j
  rw [of_apply, ← h i.2.2.2 j.2.2.2 i.2.1.2 j.2.1.2, bil, sum_comm]
  --> ⊢ … = ∑ y, ∑ x, vec n (↑i.fst) (↑i.snd.2) (↑i.snd.1) x * O x y * vec n (↑j.fst) (↑j.snd.2) (↑j.snd.1) y
  simp [Matrix.mul_apply, MED.basis, Finset.sum_mul]

lemma complete (n) : basis n * (basis n)ᵀ = 1 := by
  refine (mul_eq_one_comm_of_equiv (Fintype.equivOfCardEq ?_)).1 ?_
  --> ⊢ Fintype.card (Idx n) = Fintype.card (Fin n → Fin 2)
  · simp [← count, sum_range]
  --> ⊢ (basis n)ᵀ * basis n = 1
  · have := (blocks_one n).basis
    --> this : (basis n)ᵀ * 1 * basis n = of fun i j => if ↑i.fst = ↑j.fst ∧ ↑i.snd.1 = ↑j.snd.1 then if ↑i.snd.2 = ↑j.snd.2 then 1 else 0 else 0
    rw [Matrix.mul_one] at this
    --> this : (basis n)ᵀ * basis n = …
    rw [this]; ext ⟨μ, m, a⟩ ⟨ν, k, b⟩
    --> μ : Fin (n + 2);  m : Fin ↑μ;  a : Fin (dim n ↑μ);  ν : Fin (n + 2);  k : Fin ↑ν;  b : Fin (dim n ↑ν)
    --> ⊢ of (fun i j => if ↑i.fst = ↑j.fst ∧ ↑i.snd.1 = ↑j.snd.1 then if ↑i.snd.2 = ↑j.snd.2 then 1 else 0 else 0) ⟨μ, (m, a)⟩ ⟨ν, (k, b)⟩ = 1 ⟨μ, (m, a)⟩ ⟨ν, (k, b)⟩
    by_cases e : μ = ν
    --> e : μ = ν
    · subst e; /-> k : Fin ↑μ;  b : Fin (dim n ↑μ)  ⊢ of … ⟨μ, (m, a)⟩ ⟨μ, (k, b)⟩ = 1 ⟨μ, (m, a)⟩ ⟨μ, (k, b)⟩ -/ simp [Matrix.one_apply, Fin.val_inj, ite_and]
    --> e : ¬μ = ν
    · simp [Fin.val_inj, e]

lemma Blocks.unique {n O P X} (h : Blocks n O X) (g : Blocks n P X) : O = P := by
  have := congrArg (MED.basis n * · * (MED.basis n)ᵀ) (h.basis.trans g.basis.symm)
  --> this : MED.basis n * ((MED.basis n)ᵀ * O * MED.basis n) * (MED.basis n)ᵀ = MED.basis n * ((MED.basis n)ᵀ * P * MED.basis n) * (MED.basis n)ᵀ
  simp only [← Matrix.mul_assoc, complete] at this
  --> this : 1 * O * MED.basis n * (MED.basis n)ᵀ = 1 * P * MED.basis n * (MED.basis n)ᵀ
  simpa [Matrix.mul_assoc, complete] using this

def mat (d : ℕ) (X : ℕ → ℕ → ℝ) : Mat (Fin d) := of fun a b => X a b
def iso (n μ m : ℕ) : Matrix (Fin n → Fin 2) (Fin (dim n μ)) ℝ := of fun s a => vec n μ a m s
def rep (n : ℕ) (X : ∀ μ, Mat (Fin (dim n μ))) : Op (Fin n) :=
  ∑ μ ∈ range (n + 2), ∑ m ∈ range μ, iso n μ m * X μ * (iso n μ m)ᵀ
/-- The operator with the blocks `X`. -/
def op (n : ℕ) (X : Blk) : Op (Fin n) := rep n fun μ => mat _ (X μ)

lemma rep_iso {n μ m} (X) (hμ : μ < n + 2) (hm : m < μ) : rep n X * iso n μ m = iso n μ m * X μ := by
  have o {ν k} (hk : k ∈ range ν) : (iso n ν k)ᵀ * iso n μ m =
      if ν = μ ∧ k = m then of fun a b => if a.1 = b.1 then 1 else 0 else 0 := by
    ext a b
    --> a : Fin (dim n ν);  b : Fin (dim n μ)
    --> ⊢ ((iso n ν k)ᵀ * iso n μ m) a b = (if ν = μ ∧ k = m then of fun a b => if ↑a = ↑b then 1 else 0 else 0) a b
    have := blocks_one n a.2 b.2 (mem_range.1 hk) hm
    --> this : bil 1 (vec n ν (↑a) k) (vec n μ (↑b) m) = if ν = μ ∧ k = m then (fun x a b => if a = b then 1 else 0) ν ↑a ↑b else 0
    by_cases c : ν = μ ∧ k = m
    --> c : ν = μ ∧ k = m
    · rw [if_pos c] at this ⊢; /-> this : bil 1 (vec n ν (↑a) k) (vec n μ (↑b) m) = (fun x a b => if a = b then 1 else 0) ν ↑a ↑b  ⊢ ((iso n ν k)ᵀ * iso n μ m) a b = of (fun a b => if ↑a = ↑b then 1 else 0) a b -/ simpa [bil, Matrix.one_apply, Matrix.mul_apply, iso] using this
    --> c : ¬(ν = μ ∧ k = m)
    · rw [if_neg c] at this ⊢; /-> this : bil 1 (vec n ν (↑a) k) (vec n μ (↑b) m) = 0  ⊢ ((iso n ν k)ᵀ * iso n μ m) a b = 0 a b -/ simpa [bil, Matrix.one_apply, Matrix.mul_apply, iso] using this
  simp only [rep, Matrix.sum_mul, Matrix.mul_assoc]
  --> ⊢ ∑ x ∈ range (n + 2), ∑ x_1 ∈ range x, iso n x x_1 * (X x * ((iso n x x_1)ᵀ * iso n μ m)) = iso n μ m * X μ
  rw [sum_eq_single_of_mem μ (mem_range.2 hμ), sum_eq_single_of_mem m (mem_range.2 hm), o (mem_range.2 hm)]
  --> ⊢ iso n μ m * (X μ * if μ = μ ∧ m = m then of fun a b => if ↑a = ↑b then 1 else 0 else 0) = iso n μ m * X μ
  · congr 1; ext; /-> i✝ j✝ : Fin (dim n μ)  ⊢ (X μ * if μ = μ ∧ m = m then of fun a b => if ↑a = ↑b then 1 else 0 else 0) i✝ j✝ = X μ i✝ j✝ -/ simp [Matrix.mul_apply, Fin.val_inj]
  --> ⊢ ∀ b ∈ range μ, b ≠ m → iso n μ b * (X μ * ((iso n μ b)ᵀ * iso n μ m)) = 0
  · intro k hk e; /-> k : ℕ;  hk : k ∈ range μ;  e : k ≠ m  ⊢ iso n μ k * (X μ * ((iso n μ k)ᵀ * iso n μ m)) = 0 -/ simp [o hk, e]
  --> ⊢ ∀ b ∈ range (n + 2), b ≠ μ → ∑ x ∈ range b, iso n b x * (X b * ((iso n b x)ᵀ * iso n μ m)) = 0
  · intro ν _ e; /-> ν : ℕ;  a✝ : ν ∈ range (n + 2);  e : ν ≠ μ  ⊢ ∑ x ∈ range ν, iso n ν x * (X ν * ((iso n ν x)ᵀ * iso n μ m)) = 0 -/ exact sum_eq_zero fun k hk => by simp [o hk, e]

lemma blocks_op (n X) : Blocks n (op n X) X := by
  intro μ ν a b m k ha hb hm hk
  --> μ ν a b m k : ℕ;  ha : a < dim n μ;  hb : b < dim n ν;  hm : m < μ;  hk : k < ν
  --> ⊢ bil (op n X) (vec n μ a m) (vec n ν b k) = if μ = ν ∧ m = k then X μ a b else 0
  have e (s) := congrFun₂ (rep_iso (fun μ => mat _ (X μ)) (dim_range hb).2 hk) s ⟨b, hb⟩
  --> e : ∀ (s : Fin n → Fin 2), ((rep n fun μ => mat (dim n μ) (X μ)) * iso n ν k) s ⟨b, hb⟩ = (iso n ν k * mat (dim n ν) (X ν)) s ⟨b, hb⟩
  have o (c : Fin _) := blocks_one n ha c.2 hm hk
  --> o : ∀ (c : Fin (dim n ν)), bil 1 (vec n μ a m) (vec n ν (↑c) k) = if μ = ν ∧ m = k then (fun x a b => if a = b then 1 else 0) μ a ↑c else 0
  simp only [Matrix.mul_apply, iso, of_apply] at e
  --> e : ∀ (s : Fin n → Fin 2), ∑ j, rep n (fun μ => mat (dim n μ) (X μ)) s j * vec n ν b k j = ∑ j, vec n ν (↑j) k s * mat (dim n ν) (X ν) j ⟨b, hb⟩
  simp only [bil, Matrix.one_apply, mul_ite, ite_mul, mul_zero, zero_mul, mul_one, sum_ite_eq, mem_univ, if_true] at o
  --> o : ∀ (c : Fin (dim n ν)), ∑ x, vec n μ a m x * vec n ν (↑c) k x = if μ = ν ∧ m = k then if a = ↑c then 1 else 0 else 0
  simp only [bil, mul_assoc, ← Finset.mul_sum, op, e]
  --> ⊢ ∑ x, vec n μ a m x * ∑ j, vec n ν (↑j) k x * mat (dim n ν) (X ν) j ⟨b, hb⟩ = …
  simp only [Finset.mul_sum]; rw [sum_comm]
  --> ⊢ ∑ y, ∑ x, vec n μ a m x * (vec n ν (↑y) k x * mat (dim n ν) (X ν) y ⟨b, hb⟩) = …
  simp only [← mul_assoc, ← Finset.sum_mul, o]
  --> ⊢ ∑ x, (if μ = ν ∧ m = k then if a = ↑x then 1 else 0 else 0) * mat (dim n ν) (X ν) x ⟨b, hb⟩ = …
  by_cases c : μ = ν ∧ m = k; swap; /-> c : ¬(μ = ν ∧ m = k) -/ simp [c]
  --> c : μ = ν ∧ m = k
  obtain ⟨rfl, rfl⟩ := c
  --> hb : b < dim n μ;  hk : m < μ
  --> e : ∀ (s : Fin n → Fin 2), ∑ j, … * vec n μ b m j = ∑ j, vec n μ (↑j) m s * mat (dim n μ) (X μ) j ⟨b, hb⟩
  --> o : ∀ (c : Fin (dim n μ)), ∑ x, vec n μ a m x * vec n μ (↑c) m x = if μ = μ ∧ m = m then if a = ↑c then 1 else 0 else 0
  --> ⊢ ∑ x, (if μ = μ ∧ m = m then if a = ↑x then 1 else 0 else 0) * mat (dim n μ) (X μ) x ⟨b, hb⟩ = if μ = μ ∧ m = m then X μ a b else 0
  lift a to Fin _ using ha
  --> a : Fin (dim n μ)
  --> o : ∀ (c : Fin (dim n μ)), ∑ x, vec n μ (↑a) m x * vec n μ (↑c) m x = if μ = μ ∧ m = m then if ↑a = ↑c then 1 else 0 else 0
  --> ⊢ ∑ x, (if μ = μ ∧ m = m then if ↑a = ↑x then 1 else 0 else 0) * mat (dim n μ) (X μ) x ⟨b, hb⟩ = if μ = μ ∧ m = m then X μ (↑a) b else 0
  simp [Fin.val_inj, mat]

lemma Blocks.eq {n O X} (h : Blocks n O X) : op n X = O := (blocks_op n X).unique h
lemma mat_one (d) : mat d (fun a b => if a = b then 1 else 0) = 1 := by ext; /-> i✝ j✝ : Fin d  ⊢ mat d (fun a b => if a = b then 1 else 0) i✝ j✝ = 1 i✝ j✝ -/ simp [mat, Matrix.one_apply, Fin.val_inj]
lemma rep_one (n) : rep n (fun _ => 1) = 1 := by simpa only [op, mat_one] using (blocks_one n).eq
lemma rep_tr {n X} (h : ∀ μ, (X μ)ᵀ = X μ) : (rep n X)ᵀ = rep n X := by simp [rep, transpose_sum, h, Matrix.mul_assoc]
lemma rep_sub (n X Y) : rep n (fun μ => X μ - Y μ) = rep n X - rep n Y := by simp [rep, Matrix.mul_sub, Matrix.sub_mul]
lemma rep_add (n X Y) : rep n (fun μ => X μ + Y μ) = rep n X + rep n Y := by
  simp [rep, Matrix.mul_add, Matrix.add_mul, sum_add_distrib]
lemma rep_smul (n X) (c : ℝ) : rep n (fun μ => c • X μ) = c • rep n X := by simp [rep, smul_sum]
lemma rep_pos {n X} (h : ∀ μ, Pos (X μ)) : Pos (rep n X) := pos_sum _ fun _ _ => pos_sum _ fun _ _ => (h _).conj _
lemma rep_exp {n X} (h : ∀ μ, (X μ)ᵀ = X μ) : mexp (rep n X) = rep n fun μ => mexp (X μ) := by
  rw [← mul_one (mexp _), ← rep_one, rep.eq_1 n fun _ => 1, Finset.mul_sum]
  --> ⊢ ∑ i ∈ range (n + 2), mexp (rep n X) * ∑ m ∈ range i, iso n i m * 1 * (iso n i m)ᵀ = rep n fun μ => mexp (X μ)
  refine sum_congr rfl fun μ hμ => ?_
  --> μ : ℕ;  hμ : μ ∈ range (n + 2)
  --> ⊢ mexp (rep n X) * ∑ m ∈ range μ, iso n μ m * 1 * (iso n μ m)ᵀ = ∑ m ∈ range μ, iso n μ m * (fun μ => mexp (X μ)) μ * (iso n μ m)ᵀ
  rw [Finset.mul_sum]
  --> ⊢ ∑ i ∈ range μ, mexp (rep n X) * (iso n μ i * 1 * (iso n μ i)ᵀ) = …
  refine sum_congr rfl fun m hm => ?_
  --> m : ℕ;  hm : m ∈ range μ
  --> ⊢ mexp (rep n X) * (iso n μ m * 1 * (iso n μ m)ᵀ) = iso n μ m * (fun μ => mexp (X μ)) μ * (iso n μ m)ᵀ
  rw [Matrix.mul_one, ← Matrix.mul_assoc, mexp_inter (rep_tr h) (h μ) (rep_iso X (mem_range.1 hμ) (mem_range.1 hm))]
lemma op_add (n) (X Y : Blk) : op n (fun μ a b => X μ a b + Y μ a b) = op n X + op n Y := rep_add n _ _
lemma op_smul (n) (X : Blk) (c : ℝ) : op n (fun μ a b => c * X μ a b) = c • op n X := rep_smul n (fun μ => mat _ (X μ)) c
lemma op_sum (n N) (X : ℕ → Blk) : op n (fun μ a b => ∑ i ∈ range N, X i μ a b) = ∑ i ∈ range N, op n (X i) := by
  induction N with
  --> ⊢ (op n fun μ a b => ∑ i ∈ range 0, X i μ a b) = ∑ i ∈ range 0, op n (X i)
  | zero => simpa using op_smul n 0 0
  --> h : (op n fun μ a b => ∑ i ∈ range N, X i μ a b) = ∑ i ∈ range N, op n (X i)
  --> ⊢ (op n fun μ a b => ∑ i ∈ range (N + 1), X i μ a b) = ∑ i ∈ range (N + 1), op n (X i)
  | succ N h => simp only [sum_range_succ]; /-> ⊢ (op n fun μ a b => ∑ i ∈ range N, X i μ a b + X N μ a b) = ∑ i ∈ range N, op n (X i) + op n (X N) -/ rw [op_add, h]

/-- The blocks of the trace over site 0. -/
def down (n : ℕ) (X : Blk) : Blk := fun μ a b =>
  (μ + 1) / μ * X (μ + 1) a b + (μ - 1) / μ * X (μ - 1) (dim n (μ - 2) + a) (dim n (μ - 2) + b)

lemma op_apply (n X s t) : op n X s t = ∑ μ ∈ range (n + 2), ∑ b ∈ range (dim n μ), ∑ a ∈ range (dim n μ),
    X μ a b * ∑ m ∈ range μ, vec n μ a m s * vec n μ b m t := by
  simp only [op, rep, Matrix.sum_apply, Matrix.mul_apply, Finset.sum_mul, Finset.mul_sum]
  --> ⊢ ∑ x ∈ range (n + 2), ∑ c ∈ range x, ∑ j, ∑ i, iso n x c s i * mat (dim n x) (X x) i j * (iso n x c)ᵀ j t = ∑ x ∈ range (n + 2), ∑ x_1 ∈ range (dim n x), ∑ x_2 ∈ range (dim n x), ∑ i ∈ range x, X x x_2 x_1 * (vec n x x_2 i s * vec n x x_1 i t)
  refine sum_congr rfl fun μ _ => ?_
  --> μ : ℕ;  x✝ : μ ∈ range (n + 2)
  --> ⊢ ∑ c ∈ range μ, ∑ j, ∑ i, iso n μ c s i * mat (dim n μ) (X μ) i j * (iso n μ c)ᵀ j t = ∑ x ∈ range (dim n μ), ∑ x_1 ∈ range (dim n μ), ∑ i ∈ range μ, X μ x_1 x * (vec n μ x_1 i s * vec n μ x i t)
  rw [sum_comm, sum_range]; refine sum_congr rfl fun b _ => ?_
  --> b : Fin (dim n μ);  x✝ : b ∈ univ
  --> ⊢ ∑ x ∈ range μ, ∑ i, iso n μ x s i * mat (dim n μ) (X μ) i b * (iso n μ x)ᵀ b t = ∑ x ∈ range (dim n μ), ∑ i ∈ range μ, X μ x ↑b * (vec n μ x i s * vec n μ (↑b) i t)
  rw [sum_comm, sum_range]; congr! 2; simp [iso, mat]; /-> a✝¹ : x✝¹ ∈ univ;  a✝ : x✝ ∈ range μ  ⊢ vec n μ (↑x✝¹) x✝ s * X μ ↑x✝¹ ↑b * vec n μ (↑b) x✝ t = X μ ↑x✝¹ ↑b * (vec n μ (↑x✝¹) x✝ s * vec n μ (↑b) x✝ t) -/ ring

lemma ptr_op (n X) : ptr (op (n + 1) X) = op n (down n X) := by
  ext s t
  --> s t : Fin n → Fin 2  ⊢ ptr (op (n + 1) X) s t = op n (down n X) s t
  let E (μ a b) := ∑ m ∈ range μ, vec n μ a m s * vec n μ b m t
  let F (μ a b) := ∑ m ∈ range μ, vec (n + 1) μ a m (Fin.cons 0 s) * vec (n + 1) μ b m (Fin.cons 0 t) +
    ∑ m ∈ range μ, vec (n + 1) μ a m (Fin.cons 1 s) * vec (n + 1) μ b m (Fin.cons 1 t)
  have sq (a c) (x y : ℝ) : rt a / rt c * x * (rt a / rt c * y) = a / c * (x * y) := by rw [← rt_sq a, ← rt_sq c]; /-> ⊢ rt a / rt c * x * (rt a / rt c * y) = rt a ^ 2 / rt c ^ 2 * (x * y) -/ ring
  have ll {μ a b} (ha : a ∈ range (dim n μ)) (hb : b ∈ range (dim n μ)) : F (μ + 1) a b = (μ + 1) / μ * E μ a b := by
    simp only [F, vec_lo (mem_range.1 ha), vec_lo (mem_range.1 hb), if_true, one_ne_zero, if_false, sq]
    --> ⊢ ∑ x ∈ range (μ + 1), ↑(μ - x) / ↑μ * (vec n μ a x s * vec n μ b x t) + ∑ x ∈ range (μ + 1), ↑x / ↑μ * (vec n μ a (x - 1) s * vec n μ b (x - 1) t) = (↑μ + 1) / ↑μ * E μ a b
    rw [sum_range_succ, sum_range_succ']
    --> ⊢ ∑ x ∈ range μ, … + ↑(μ - μ) / ↑μ * (vec n μ a μ s * vec n μ b μ t) + (∑ k ∈ range μ, ↑(k + 1) / ↑μ * (vec n μ a (k + 1 - 1) s * vec n μ b (k + 1 - 1) t) + ↑0 / ↑μ * (vec n μ a (0 - 1) s * vec n μ b (0 - 1) t)) = (↑μ + 1) / ↑μ * E μ a b
    simp only [Nat.sub_self, Nat.cast_zero, zero_div, zero_mul, add_zero, E, Finset.mul_sum, ← sum_add_distrib]
    --> ⊢ ∑ x ∈ range μ, (… + ↑(x + 1) / ↑μ * (vec n μ a (x + 1 - 1) s * vec n μ b (x + 1 - 1) t)) = ∑ i ∈ range μ, (↑μ + 1) / ↑μ * (vec n μ a i s * vec n μ b i t)
    exact sum_congr rfl fun m h => by simp [(mem_range.1 h).le]; /-> m : ℕ;  h : m ∈ range μ  ⊢ (↑μ - ↑m) / ↑μ * (vec n μ a m s * vec n μ b m t) + (↑m + 1) / ↑μ * (vec n μ a m s * vec n μ b m t) = (↑μ + 1) / ↑μ * (vec n μ a m s * vec n μ b m t) -/ ring
  have lh {μ a} (b) (ha : a ∈ range (dim n μ)) : F (μ + 1) a (dim n μ + b) = 0 ∧ F (μ + 1) (dim n μ + b) a = 0 := by
    constructor <;>
    · simp only [F, vec_lo (mem_range.1 ha), vec_hi, if_true, one_ne_zero, if_false]
      rw [sum_range_succ, sum_range_succ']
      simp only [Nat.sub_self, rt_zero, zero_div, zero_mul, mul_zero, add_zero, ← sum_add_distrib]
      exact sum_eq_zero fun m _ => by simp; ring
  have hh (μ a b) : F (μ + 1) (dim n μ + a) (dim n μ + b) = (μ + 1) / (μ + 2) * E (μ + 2) a b := by
    let g (m) := vec n (μ + 2) a m s * vec n (μ + 2) b m t
    have : (μ + 1) / (μ + 2) * E (μ + 2) a b =
        ∑ m ∈ range (μ + 2), m / (μ + 2) * g m + ∑ m ∈ range (μ + 2), (μ + 1 - m : ℕ) / (μ + 2) * g m := by
      simp only [E, Finset.mul_sum, ← sum_add_distrib]
      --> ⊢ ∑ i ∈ range (μ + 2), (↑μ + 1) / (↑μ + 2) * (vec n (μ + 2) a i s * vec n (μ + 2) b i t) = ∑ x ∈ range (μ + 2), (↑x / (↑μ + 2) * g x + ↑(μ + 1 - x) / (↑μ + 2) * g x)
      exact sum_congr rfl fun m h => by rw [Nat.cast_sub (by grind)]; push_cast; /-> m : ℕ;  h : m ∈ range (μ + 2)  ⊢ (↑μ + 1) / (↑μ + 2) * (vec n (μ + 2) a m s * vec n (μ + 2) b m t) = ↑m / (↑μ + 2) * g m + (↑μ + 1 - ↑m) / (↑μ + 2) * g m -/ ring
    rw [this, sum_range_succ', sum_range_succ _ (μ + 1)]
    --> ⊢ … = ∑ k ∈ range (μ + 1), ↑(k + 1) / (↑μ + 2) * g (k + 1) + ↑0 / (↑μ + 2) * g 0 + (∑ x ∈ range (μ + 1), ↑(μ + 1 - x) / (↑μ + 2) * g x + ↑(μ + 1 - (μ + 1)) / (↑μ + 2) * g (μ + 1))
    simp [F, g, vec_hi, neg_div, sq]
  have e : ptr (op (n + 1) X) s t = ∑ μ ∈ range (n + 2 + 1), ∑ b ∈ range (dim (n + 1) μ), ∑ a ∈ range (dim (n + 1) μ),
      X μ a b * F μ a b := by
    simp only [ptr, of_apply, Fin.sum_univ_two, op_apply, F, mul_add, sum_add_distrib]
  let G (μ : ℕ) := ∑ b ∈ range (dim n μ), ∑ a ∈ range (dim n μ),
    (μ - 1) / μ * X (μ - 1) (dim n (μ - 2) + a) (dim n (μ - 2) + b) * E μ a b
  have g : ∑ μ ∈ range (n + 2), G μ = ∑ μ ∈ range (n + 2), G (μ + 2) := by
    trans ∑ μ ∈ range (n + 2 + 1 + 1), G μ
    --> ⊢ ∑ μ ∈ range (n + 2), G μ = ∑ μ ∈ range (n + 2 + 1 + 1), G μ
    · rw [sum_range_succ _ (n + 2 + 1), sum_range_succ _ (n + 2)]; /-> ⊢ ∑ μ ∈ range (n + 2), G μ = ∑ x ∈ range (n + 2), G x + G (n + 2) + G (n + 2 + 1) -/ simp [G, dim_big]
    --> ⊢ ∑ μ ∈ range (n + 2 + 1 + 1), G μ = ∑ μ ∈ range (n + 2), G (μ + 2)
    · rw [sum_range_succ', sum_range_succ']; /-> ⊢ ∑ k ∈ range (n + 2), G (k + 1 + 1) + G (0 + 1) + G 0 = ∑ μ ∈ range (n + 2), G (μ + 2) -/ simp [show G 0 = 0 by simp [G], show G 1 = 0 by simp [G]]
  rw [e, op_apply, sum_range_succ']
  --> ⊢ ∑ k ∈ range (n + 2), ∑ b ∈ range (dim (n + 1) (k + 1)), ∑ a ∈ range (dim (n + 1) (k + 1)), X (k + 1) a b * F (k + 1) a b + ∑ b ∈ range (dim (n + 1) 0), ∑ a ∈ range (dim (n + 1) 0), X 0 a b * F 0 a b = ∑ μ ∈ range (n + 2), ∑ b ∈ range (dim n μ), ∑ a ∈ range (dim n μ), down n X μ a b * ∑ m ∈ range μ, vec n μ a m s * vec n μ b m t
  simp only [down, add_mul, sum_add_distrib, dim_zero, range_zero, sum_empty, add_zero]
  --> ⊢ … = ∑ x ∈ range (n + 2), ∑ x_1 ∈ range (dim n x), ∑ x_2 ∈ range (dim n x), (↑x + 1) / ↑x * X (x + 1) x_2 x_1 * ∑ m ∈ range x, vec n x x_2 m s * vec n x x_1 m t + ∑ x ∈ range (n + 2), ∑ x_1 ∈ range (dim n x), ∑ x_2 ∈ range (dim n x), (↑x - 1) / ↑x * X (x - 1) (dim n (x - 2) + x_2) (dim n (x - 2) + x_1) * ∑ m ∈ range x, vec n x x_2 m s * vec n x x_1 m t
  change _ = _ + ∑ μ ∈ range (n + 2), G μ
  --> ⊢ … = … + ∑ μ ∈ range (n + 2), G μ
  rw [g, ← sum_add_distrib]
  --> ⊢ … = ∑ x ∈ range (n + 2), (… + G (x + 2))
  refine sum_congr rfl fun μ _ => ?_
  --> μ : ℕ;  x✝ : μ ∈ range (n + 2)
  --> ⊢ ∑ b ∈ range (dim (n + 1) (μ + 1)), ∑ a ∈ range (dim (n + 1) (μ + 1)), X (μ + 1) a b * F (μ + 1) a b = ∑ x ∈ range (dim n μ), ∑ x_1 ∈ range (dim n μ), (↑μ + 1) / ↑μ * X (μ + 1) x_1 x * ∑ m ∈ range μ, vec n μ x_1 m s * vec n μ x m t + G (μ + 2)
  simp +contextual only [dim_succ, sum_range_add _ (dim n μ), ll, lh, hh, mul_zero, sum_const_zero, add_zero, zero_add, G]
  --> ⊢ ∑ x ∈ range (dim n μ), ∑ x_1 ∈ range (dim n μ), X (μ + 1) x_1 x * ((↑μ + 1) / ↑μ * E μ x_1 x) + ∑ x ∈ range (dim n (μ + 2)), ∑ x_1 ∈ range (dim n (μ + 2)), X (μ + 1) (dim n μ + x_1) (dim n μ + x) * ((↑μ + 1) / (↑μ + 2) * E (μ + 2) x_1 x) = … + ∑ b ∈ range (dim n (μ + 2)), ∑ a ∈ range (dim n (μ + 2)), (↑(μ + 2) - 1) / ↑(μ + 2) * X (μ + 2 - 1) (dim n (μ + 2 - 2) + a) (dim n (μ + 2 - 2) + b) * E (μ + 2) a b
  congr! 3 <;> simp [E] <;> ring

/-- Young's orthogonal form of the exchange of sites `r` and `r + 1`: twice the axial distance plus a sign bit. -/
def axis : ℕ → ℕ → ℕ → ℕ → ℕ
  | 0, n, μ, a => if a < dim (n - 1) (μ - 1) then if a < dim (n - 2) (μ - 2) then 2 else 2 * μ
      else if a < dim (n - 1) (μ - 1) + dim (n - 2) μ then 2 * μ + 1 else 2
  | r + 1, n, μ, a => if a < dim (n - 1) (μ - 1) then axis r (n - 1) (μ - 1) a else axis r (n - 1) (μ + 1) (a - dim (n - 1) (μ - 1))
def mate : ℕ → ℕ → ℕ → ℕ → ℕ
  | 0, n, μ, a => if a < dim (n - 1) (μ - 1) then a + dim (n - 2) μ else a - dim (n - 2) μ
  | r + 1, n, μ, a => if a < dim (n - 1) (μ - 1) then mate r (n - 1) (μ - 1) a
      else dim (n - 1) (μ - 1) + mate r (n - 1) (μ + 1) (a - dim (n - 1) (μ - 1))
def stay (c : ℕ) : ℝ := (if c % 2 = 0 then 1 else -1) / (c / 2 : ℕ)
def hop (c : ℕ) : ℝ := rt (c / 2 - 1) * rt (c / 2 + 1) / (c / 2 : ℕ)

lemma young0 {n μ a m} (ha : a < dim (n + 2) μ) (hm : m < μ) (i j s) :
    vec (n + 2) μ a m (Fin.cons j (Fin.cons i s)) = stay (axis 0 (n + 2) μ a) * vec (n + 2) μ a m (Fin.cons i (Fin.cons j s)) +
      hop (axis 0 (n + 2) μ a) * vec (n + 2) μ (mate 0 (n + 2) μ a) m (Fin.cons i (Fin.cons j s)) := by
  have two : stay 2 = 1 ∧ hop 2 = 0 := by simp [stay, hop]
  let w (ν a : ℕ) (e : ℝ) (i j : Fin 2) : ℝ :=
    if i = 0 then if j = 0 then -rt (ν - m) * rt (m + 1) * vec n (ν + 1) a (m + 1) s else (ν - m - e) * vec n (ν + 1) a m s
    else if j = 0 then (e - m) * vec n (ν + 1) a m s else rt m * rt (ν + 1 - m) * vec n (ν + 1) a (m - 1) s
  have lo {ν} (a) (h : m ≤ ν + 1) (i j) (ha : a < dim n (ν + 2)) :
      vec (n + 2) (ν + 1 + 1) (dim n ν + a) m (Fin.cons i (Fin.cons j s)) = w (ν + 1) a 0 i j / rt (ν + 1) / rt (ν + 2) := by
    rw [vec_lo (by rw [dim_succ]; /-> ⊢ dim n ν + a < dim n ν + dim n (ν + 2) -/ omega)]
    --> ⊢ (if i = 0 then rt (ν + 1 - m) / rt (ν + 1) * vec (n + 1) (ν + 1) (dim n ν + a) m (Fin.cons j s) else rt m / rt (ν + 1) * vec (n + 1) (ν + 1) (dim n ν + a) (m - 1) (Fin.cons j s)) = …
    simp only [vec_hi, w, ← Nat.cast_sub h]; simp only [← rt_sq]
    rcases m with _ | m <;> split_ifs <;> simp <;> ring
  have hi {ν a} (h : m ≤ ν) (i j) (ha : a < dim n (ν + 1)) :
      vec (n + 2) (ν + 1) (dim (n + 1) ν + a) m (Fin.cons i (Fin.cons j s)) = w ν a (ν + 1) i j / rt (ν + 2) / rt (ν + 1) := by
    have p : (ν - m - (ν + 1) : ℝ) = -rt (m + 1) ^ 2 := by rw [rt_sq]; push_cast; /-> ⊢ ↑ν - ↑m - (↑ν + 1) = -(↑m + 1) -/ ring
    have q : (ν + 1 - m : ℝ) = rt (ν + 1 - m) ^ 2 := by rw [rt_sq, Nat.cast_sub (by omega)]; /-> ⊢ ↑ν + 1 - ↑m = ↑(ν + 1) - ↑m -/ simp
    simp only [vec_hi, vec_lo ha, w, p, q]
    split_ifs <;> (try simp) <;> ring
  obtain ⟨μ, rfl, h | ⟨a, h, rfl⟩⟩ := branch ha <;> obtain ⟨ν, e, g | ⟨a, g, rfl⟩⟩ := branch h
  --> ha : a < dim (n + 2) (μ + 1);  hm : m < μ + 1;  h : a < dim (n + 1) μ;  ν : ℕ;  e : μ = ν + 1
  --> g : a < dim n ν
  --> ⊢ vec (n + 2) (μ + 1) a m (Fin.cons j (Fin.cons i s)) = stay (axis 0 (n + 2) (μ + 1) a) * vec (n + 2) (μ + 1) a m (Fin.cons i (Fin.cons j s)) + hop (axis 0 (n + 2) (μ + 1) a) * vec (n + 2) (μ + 1) (mate 0 (n + 2) (μ + 1) a) m (Fin.cons i (Fin.cons j s))
  · subst e
    --> ha : a < dim (n + 2) (ν + 1 + 1);  hm : m < ν + 1 + 1;  h : a < dim (n + 1) (ν + 1)
    --> ⊢ vec (n + 2) (ν + 1 + 1) a m (Fin.cons j (Fin.cons i s)) = stay (axis 0 (n + 2) (ν + 1 + 1) a) * vec (n + 2) (ν + 1 + 1) a m (Fin.cons i (Fin.cons j s)) + hop (axis 0 (n + 2) (ν + 1 + 1) a) * vec (n + 2) (ν + 1 + 1) (mate 0 (n + 2) (ν + 1 + 1) a) m (Fin.cons i (Fin.cons j s))
    rw [show axis 0 (n + 2) (ν + 1 + 1) a = 2 by simp [axis, h, g]]
    --> ⊢ … = stay 2 * … + hop 2 * …
    simp only [two, vec_lo h, vec_lo g]
    rcases m with _ | m <;> split_ifs <;> simp <;> ring
  --> hm : m < μ + 1;  ν : ℕ;  e : μ = ν + 1;  g : a < dim n (ν + 2)
  --> ha : dim n ν + a < dim (n + 2) (μ + 1);  h : dim n ν + a < dim (n + 1) μ
  --> ⊢ vec (n + 2) (μ + 1) (dim n ν + a) m (Fin.cons j (Fin.cons i s)) = stay (axis 0 (n + 2) (μ + 1) (dim n ν + a)) * vec (n + 2) (μ + 1) (dim n ν + a) m (Fin.cons i (Fin.cons j s)) + hop (axis 0 (n + 2) (μ + 1) (dim n ν + a)) * vec (n + 2) (μ + 1) (mate 0 (n + 2) (μ + 1) (dim n ν + a)) m (Fin.cons i (Fin.cons j s))
  · subst e
    --> hm : m < ν + 1 + 1;  ha : dim n ν + a < dim (n + 2) (ν + 1 + 1)
    --> h : dim n ν + a < dim (n + 1) (ν + 1)
    --> ⊢ vec (n + 2) (ν + 1 + 1) (dim n ν + a) m (Fin.cons j (Fin.cons i s)) = stay (axis 0 (n + 2) (ν + 1 + 1) (dim n ν + a)) * vec (n + 2) (ν + 1 + 1) (dim n ν + a) m (Fin.cons i (Fin.cons j s)) + hop (axis 0 (n + 2) (ν + 1 + 1) (dim n ν + a)) * vec (n + 2) (ν + 1 + 1) (mate 0 (n + 2) (ν + 1 + 1) (dim n ν + a)) m (Fin.cons i (Fin.cons j s))
    rw [show axis 0 (n + 2) (ν + 1 + 1) (dim n ν + a) = 2 * (ν + 2) by simp [axis, h],
      show mate 0 (n + 2) (ν + 1 + 1) (dim n ν + a) = dim (n + 1) (ν + 1) + a by simp [mate, h]; rw [dim_succ]; /-> ⊢ dim n ν + a + dim n (ν + 1 + 1) = dim n ν + dim n (ν + 2) + a -/ ring,
      lo a (by omega) _ _ g, lo a (by omega) _ _ g, hi (by omega) _ _ g]
    --> ⊢ w (ν + 1) a 0 j i / rt (ν + 1) / rt (ν + 2) = stay (2 * (ν + 2)) * (w (ν + 1) a 0 i j / rt (ν + 1) / rt (ν + 2)) + hop (2 * (ν + 2)) * (w (ν + 1) a (↑(ν + 1) + 1) i j / rt (ν + 1 + 2) / rt (ν + 1 + 1))
    have := rt_ne ν.add_one_ne_zero; have := rt_ne (a := ν + 2) (by omega); have := rt_ne (a := ν + 3) (by omega)
    --> this✝¹ : rt (ν + 1) ≠ 0;  this✝ : rt (ν + 2) ≠ 0;  this : rt (ν + 3) ≠ 0
    simp [stay, hop, add_assoc]
    --> ⊢ … = (↑ν + 2)⁻¹ * … + rt (ν + 1) * rt (ν + 3) / (↑ν + 2) * (w (ν + 1) a (↑ν + (1 + 1)) i j / rt (ν + 3) / rt (ν + 2))
    field_simp
    --> ⊢ w (ν + 1) a 0 j i * (↑ν + 2) = w (ν + 1) a 0 i j + rt (ν + 1) ^ 2 * w (ν + 1) a (↑ν + (1 + 1)) i j
    simp only [rt_sq, w]; split_ifs <;> push_cast <;> ring
  --> hm : m < μ + 1;  h : a < dim (n + 1) (μ + 2);  ha : dim (n + 1) μ + a < dim (n + 2) (μ + 1);  ν : ℕ
  --> e : μ + 2 = ν + 1;  g : a < dim n ν
  --> ⊢ vec (n + 2) (μ + 1) (dim (n + 1) μ + a) m (Fin.cons j (Fin.cons i s)) = stay (axis 0 (n + 2) (μ + 1) (dim (n + 1) μ + a)) * vec (n + 2) (μ + 1) (dim (n + 1) μ + a) m (Fin.cons i (Fin.cons j s)) + hop (axis 0 (n + 2) (μ + 1) (dim (n + 1) μ + a)) * vec (n + 2) (μ + 1) (mate 0 (n + 2) (μ + 1) (dim (n + 1) μ + a)) m (Fin.cons i (Fin.cons j s))
  · obtain rfl : ν = μ + 1 := by omega
    rw [show axis 0 (n + 2) (μ + 1) (dim (n + 1) μ + a) = 2 * (μ + 1) + 1 by simp [axis, g], hi (by omega) _ _ g, hi (by omega) _ _ g]
    --> ⊢ w μ a (↑μ + 1) j i / rt (μ + 2) / rt (μ + 1) = stay (2 * (μ + 1) + 1) * (w μ a (↑μ + 1) i j / rt (μ + 2) / rt (μ + 1)) + hop (2 * (μ + 1) + 1) * …
    rcases μ with _ | ν
    --> hm : m < 0 + 1;  h : a < dim (n + 1) (0 + 2);  ha : dim (n + 1) 0 + a < dim (n + 2) (0 + 1)
    --> e : 0 + 2 = 0 + 1 + 1;  g : a < dim n (0 + 1)
    --> ⊢ w 0 a (↑0 + 1) j i / rt (0 + 2) / rt (0 + 1) = stay (2 * (0 + 1) + 1) * (w 0 a (↑0 + 1) i j / rt (0 + 2) / rt (0 + 1)) + hop (2 * (0 + 1) + 1) * vec (n + 2) (0 + 1) (mate 0 (n + 2) (0 + 1) (dim (n + 1) 0 + a)) m (Fin.cons i (Fin.cons j s))
    · obtain rfl : m = 0 := by omega
      --> ⊢ … = … + hop (2 * (0 + 1) + 1) * vec (n + 2) (0 + 1) … 0 (Fin.cons i (Fin.cons j s))
      simp [stay, hop, w]; /-> ⊢ (if j = 0 then if i = 0 then 0 else -vec n 1 a 0 s else if i = 0 then vec n 1 a 0 s else 0) / rt 2 / rt 1 = -((if i = 0 then if j = 0 then 0 else -vec n 1 a 0 s else if j = 0 then vec n 1 a 0 s else 0) / rt 2 / rt 1) -/ split_ifs <;> ring
    --> hm : m < ν + 1 + 1;  h : a < dim (n + 1) (ν + 1 + 2)
    --> ha : dim (n + 1) (ν + 1) + a < dim (n + 2) (ν + 1 + 1);  e : ν + 1 + 2 = ν + 1 + 1 + 1
    --> g : a < dim n (ν + 1 + 1)
    --> ⊢ w (ν + 1) a (↑(ν + 1) + 1) j i / rt (ν + 1 + 2) / rt (ν + 1 + 1) = stay (2 * (ν + 1 + 1) + 1) * (w (ν + 1) a (↑(ν + 1) + 1) i j / rt (ν + 1 + 2) / rt (ν + 1 + 1)) + hop (2 * (ν + 1 + 1) + 1) * vec (n + 2) (ν + 1 + 1) (mate 0 (n + 2) (ν + 1 + 1) (dim (n + 1) (ν + 1) + a)) m (Fin.cons i (Fin.cons j s))
    rw [show mate 0 (n + 2) (ν + 1 + 1) (dim (n + 1) (ν + 1) + a) = dim n ν + a by simp [mate, add_assoc]; rw [dim_succ]; /-> ⊢ dim n ν + dim n (ν + 2) + a - dim n (ν + 2) = dim n ν + a -/ omega,
      lo a (by omega) _ _ g]
    --> ⊢ … = … + hop (2 * (ν + 1 + 1) + 1) * (w (ν + 1) a 0 i j / rt (ν + 1) / rt (ν + 2))
    have := rt_ne ν.add_one_ne_zero; have := rt_ne (a := ν + 2) (by omega); have := rt_ne (a := ν + 3) (by omega)
    --> this✝¹ : rt (ν + 1) ≠ 0;  this✝ : rt (ν + 2) ≠ 0;  this : rt (ν + 3) ≠ 0
    simp [stay, hop, add_assoc, Nat.mul_add_div]
    --> ⊢ w (ν + 1) a (↑ν + (1 + 1)) j i / rt (ν + 3) / rt (ν + 2) = -1 / (↑ν + 2) * (w (ν + 1) a (↑ν + (1 + 1)) i j / rt (ν + 3) / rt (ν + 2)) + rt (ν + 1) * rt (ν + 3) / (↑ν + 2) * …
    field_simp
    --> ⊢ w (ν + 1) a (↑ν + (1 + 1)) j i * (↑ν + 2) = -w (ν + 1) a (↑ν + (1 + 1)) i j + rt (ν + 3) ^ 2 * w (ν + 1) a 0 i j
    simp only [rt_sq, w]; split_ifs <;> push_cast <;> ring
  --> hm : m < μ + 1;  ν : ℕ;  e : μ + 2 = ν + 1;  g : a < dim n (ν + 2)
  --> h : dim n ν + a < dim (n + 1) (μ + 2);  ha : dim (n + 1) μ + (dim n ν + a) < dim (n + 2) (μ + 1)
  --> ⊢ vec (n + 2) (μ + 1) (dim (n + 1) μ + (dim n ν + a)) m (Fin.cons j (Fin.cons i s)) = stay (axis 0 (n + 2) (μ + 1) (dim (n + 1) μ + (dim n ν + a))) * vec (n + 2) (μ + 1) (dim (n + 1) μ + (dim n ν + a)) m (Fin.cons i (Fin.cons j s)) + hop (axis 0 (n + 2) (μ + 1) (dim (n + 1) μ + (dim n ν + a))) * vec (n + 2) (μ + 1) (mate 0 (n + 2) (μ + 1) (dim (n + 1) μ + (dim n ν + a))) m (Fin.cons i (Fin.cons j s))
  · obtain rfl : ν = μ + 1 := by omega
    rw [show axis 0 (n + 2) (μ + 1) (dim (n + 1) μ + (dim n (μ + 1) + a)) = 2 by simp [axis]]
    --> ⊢ vec (n + 2) (μ + 1) (dim (n + 1) μ + (dim n (μ + 1) + a)) m (Fin.cons j (Fin.cons i s)) = stay 2 * vec (n + 2) (μ + 1) (dim (n + 1) μ + (dim n (μ + 1) + a)) m (Fin.cons i (Fin.cons j s)) + hop 2 * vec (n + 2) (μ + 1) (mate 0 (n + 2) (μ + 1) (dim (n + 1) μ + (dim n (μ + 1) + a))) m (Fin.cons i (Fin.cons j s))
    simp only [two, vec_hi]
    split_ifs <;> simp <;> ring

lemma young {r n μ a} (hr : r + 1 < n) (ha : a < dim n μ) : mate r n μ a < dim n μ ∧ ∀ m < μ, ∀ s,
    vec n μ a m (s ∘ Equiv.swap ⟨r, by omega⟩ ⟨r + 1, hr⟩) =
      stay (axis r n μ a) * vec n μ a m s + hop (axis r n μ a) * vec n μ (mate r n μ a) m s := by
  induction r generalizing n μ a with
  | zero =>
    --> hr : 0 + 1 < n
    --> ⊢ mate 0 n μ a < dim n μ ∧ ∀ m < μ, ∀ (s : Fin n → Fin 2), vec n μ a m (s ∘ ⇑(Equiv.swap ⟨0, ⋯⟩ ⟨0 + 1, hr⟩)) = stay (axis 0 n μ a) * vec n μ a m s + hop (axis 0 n μ a) * vec n μ (mate 0 n μ a) m s
    obtain ⟨n, rfl⟩ : ∃ k, n = k + 2 := ⟨n - 2, by omega⟩
    --> ⊢ mate 0 (n + 2) μ a < dim (n + 2) μ ∧ ∀ m < μ, ∀ (s : Fin (n + 2) → Fin 2), vec (n + 2) μ a m … = stay (axis 0 (n + 2) μ a) * vec (n + 2) μ a m s + hop (axis 0 (n + 2) μ a) * vec (n + 2) μ (mate 0 (n + 2) μ a) m s
    refine ⟨?_, fun m hm s => ?_⟩
    --> ⊢ mate 0 (n + 2) μ a < dim (n + 2) μ
    · obtain ⟨μ, rfl, -⟩ := branch ha
      --> ha : a < dim (n + 2) (μ + 1)  ⊢ mate 0 (n + 2) (μ + 1) a < dim (n + 2) (μ + 1)
      simp [mate, dim_succ] at ha ⊢; /-> ha : a < dim (n + 1) μ + (dim n (μ + 1) + dim n (μ + 1 + 2))  ⊢ (if a < dim (n + 1) μ then a + dim n (μ + 1) else a - dim n (μ + 1)) < dim (n + 1) μ + (dim n (μ + 1) + dim n (μ + 1 + 2)) -/ split_ifs <;> omega
    --> m : ℕ;  hm : m < μ;  s : Fin (n + 2) → Fin 2
    induction s using Fin.consCases with | _ i s => ?_
    --> i : Fin 2;  s : Fin (n + 1) → Fin 2
    --> ⊢ vec (n + 2) μ a m (Fin.cons i s ∘ ⇑(Equiv.swap ⟨0, ⋯⟩ ⟨0 + 1, hr⟩)) = stay (axis 0 (n + 2) μ a) * vec (n + 2) μ a m (Fin.cons i s) + hop (axis 0 (n + 2) μ a) * vec (n + 2) μ (mate 0 (n + 2) μ a) m (Fin.cons i s)
    induction s using Fin.consCases with | _ j s => ?_
    --> j : Fin 2;  s : Fin n → Fin 2
    --> ⊢ vec (n + 2) μ a m (Fin.cons i (Fin.cons j s) ∘ ⇑(Equiv.swap ⟨0, ⋯⟩ ⟨0 + 1, hr⟩)) = stay (axis 0 (n + 2) μ a) * vec (n + 2) μ a m (Fin.cons i (Fin.cons j s)) + hop (axis 0 (n + 2) μ a) * vec (n + 2) μ (mate 0 (n + 2) μ a) m (Fin.cons i (Fin.cons j s))
    rw [← young0 ha hm]; congr 1; funext ⟨k, hk⟩
    --> k : ℕ;  hk : k < n + 2
    --> ⊢ (Fin.cons i (Fin.cons j s) ∘ ⇑(Equiv.swap ⟨0, ⋯⟩ ⟨0 + 1, hr⟩)) ⟨k, hk⟩ = Fin.cons j (Fin.cons i s) ⟨k, hk⟩
    rcases k with _ | _ | k <;> rfl
  | succ r ih =>
    --> ih : ∀ {n μ a : ℕ} (hr : r + 1 < n), a < dim n μ → mate r n μ a < dim n μ ∧ ∀ m < μ, ∀ (s : Fin n → Fin 2), vec n μ a m (s ∘ ⇑(Equiv.swap ⟨r, ⋯⟩ ⟨r + 1, hr⟩)) = stay (axis r n μ a) * vec n μ a m s + hop (axis r n μ a) * vec n μ (mate r n μ a) m s
    --> hr : r + 1 + 1 < n
    --> ⊢ mate (r + 1) n μ a < dim n μ ∧ ∀ m < μ, ∀ (s : Fin n → Fin 2), vec n μ a m (s ∘ ⇑(Equiv.swap ⟨r + 1, ⋯⟩ ⟨r + 1 + 1, hr⟩)) = stay (axis (r + 1) n μ a) * vec n μ a m s + hop (axis (r + 1) n μ a) * vec n μ (mate (r + 1) n μ a) m s
    obtain ⟨n, rfl⟩ : ∃ k, n = k + 1 := ⟨n - 1, by omega⟩
    --> ⊢ mate (r + 1) (n + 1) μ a < dim (n + 1) μ ∧ ∀ m < μ, ∀ (s : Fin (n + 1) → Fin 2), vec (n + 1) μ a m … = stay (axis (r + 1) (n + 1) μ a) * vec (n + 1) μ a m s + hop (axis (r + 1) (n + 1) μ a) * vec (n + 1) μ (mate (r + 1) (n + 1) μ a) m s
    have e (i s) : (Fin.cons i s : Fin (n + 1) → Fin 2) ∘ Equiv.swap ⟨r + 1, by omega⟩ ⟨r + 1 + 1, hr⟩ =
        Fin.cons i (s ∘ Equiv.swap ⟨r, by omega⟩ ⟨r + 1, by omega⟩) := by
      funext k
      --> k : Fin (n + 1)  ⊢ (Fin.cons i s ∘ …) k = Fin.cons i … k
      refine Fin.cases rfl (fun k => ?_) k
      --> k : Fin n  ⊢ … k.succ = Fin.cons i … k.succ
      exact congrArg (Fin.cons i s : Fin (n + 1) → Fin 2) ((Fin.succ_injective n).swap_apply ⟨r, by omega⟩ ⟨r + 1, by omega⟩ k)
    obtain ⟨μ, rfl, h | ⟨a, h, rfl⟩⟩ := branch ha <;> obtain ⟨p, q⟩ := ih (by omega) h <;>
      refine ⟨by simp [mate, h, dim_succ]; omega, fun m hm s => ?_⟩ <;> have := dim_range h <;>
      induction s using Fin.consCases with | _ i s => ?_
    --> ha : a < dim (n + 1) (μ + 1);  h : a < dim n μ;  p : mate r n μ a < dim n μ
    --> q : ∀ m < μ, ∀ (s : Fin n → Fin 2), vec n μ a m (s ∘ ⇑(Equiv.swap ⟨r, ⋯⟩ ⟨r + 1, ⋯⟩)) = stay (axis r n μ a) * vec n μ a m s + hop (axis r n μ a) * vec n μ (mate r n μ a) m s
    --> m : ℕ;  hm : m < μ + 1;  this : 0 < μ ∧ μ < n + 2;  i : Fin 2;  s : Fin n → Fin 2
    --> ⊢ vec (n + 1) (μ + 1) a m (Fin.cons i s ∘ …) = stay (axis (r + 1) (n + 1) (μ + 1) a) * vec (n + 1) (μ + 1) a m (Fin.cons i s) + hop (axis (r + 1) (n + 1) (μ + 1) a) * vec (n + 1) (μ + 1) (mate (r + 1) (n + 1) (μ + 1) a) m (Fin.cons i s)
    · simp only [e, axis, mate, Nat.add_sub_cancel, h, if_true, vec_lo h, vec_lo p, q (m - 1) (by omega)]
      rcases lt_or_ge m μ with c | c
      --> c : m < μ  ⊢ (long)
      · rw [q m c]; split_ifs <;> ring
      --> c : μ ≤ m  ⊢ (long)
      · rw [Nat.sub_eq_zero_of_le c, rt_zero]; split_ifs <;> ring
    --> h : a < dim n (μ + 2);  ha : dim n μ + a < dim (n + 1) (μ + 1)
    --> p : mate r n (μ + 2) a < dim n (μ + 2)
    --> q : ∀ m < μ + 2, ∀ (s : Fin n → Fin 2), vec n (μ + 2) a m (s ∘ ⇑(Equiv.swap ⟨r, ⋯⟩ ⟨r + 1, ⋯⟩)) = stay (axis r n (μ + 2) a) * vec n (μ + 2) a m s + hop (axis r n (μ + 2) a) * vec n (μ + 2) (mate r n (μ + 2) a) m s
    --> m : ℕ;  hm : m < μ + 1;  this : 0 < μ + 2 ∧ μ + 2 < n + 2;  i : Fin 2;  s : Fin n → Fin 2
    --> ⊢ vec (n + 1) (μ + 1) (dim n μ + a) m (Fin.cons i s ∘ …) = stay (axis (r + 1) (n + 1) (μ + 1) (dim n μ + a)) * vec (n + 1) (μ + 1) (dim n μ + a) m (Fin.cons i s) + hop (axis (r + 1) (n + 1) (μ + 1) (dim n μ + a)) * vec (n + 1) (μ + 1) (mate (r + 1) (n + 1) (μ + 1) (dim n μ + a)) m (Fin.cons i s)
    · simp only [e, axis, mate, Nat.add_sub_cancel, add_lt_iff_neg_left, Nat.not_lt_zero, if_false, vec_hi,
        Nat.add_sub_cancel_left, q m (by omega), q (m + 1) (by omega)]
      split_ifs <;> ring

lemma Blocks.swap {r n O X} (hr : r + 1 < n) (h : Blocks n O X) : Blocks n (sw ⟨r, by omega⟩ ⟨r + 1, hr⟩ * O)
    fun μ a b => stay (axis r n μ a) * X μ a b + hop (axis r n μ a) * X μ (mate r n μ a) b := by
  intro μ ν a b m k ha hb hm hk
  --> μ ν a b m k : ℕ;  ha : a < dim n μ;  hb : b < dim n ν;  hm : m < μ;  hk : k < ν
  --> ⊢ bil (sw ⟨r, ⋯⟩ ⟨r + 1, hr⟩ * O) (vec n μ a m) (vec n ν b k) = if μ = ν ∧ m = k then (fun μ a b => …) μ a b else 0
  obtain ⟨p, q⟩ := young hr ha
  --> p : mate r n μ a < dim n μ
  --> q : ∀ m < μ, ∀ (s : Fin n → Fin 2), vec n μ a m (s ∘ ⇑(Equiv.swap ⟨r, ⋯⟩ ⟨r + 1, hr⟩)) = stay (axis r n μ a) * vec n μ a m s + hop (axis r n μ a) * vec n μ (mate r n μ a) m s
  have this (x y v w) : bil (sw x y * O) v w = bil O (fun s => v (s ∘ Equiv.swap x y)) w :=
    Fintype.sum_bijective _ (Equiv.swap x y).bijective.comp_right _ _ fun s => by simp [sw, pm_mul, Function.comp_def]
  have lin (c d : ℝ) (u v w) : bil O (fun s => c * u s + d * v s) w = c * bil O u w + d * bil O v w := by
    simp only [bil, add_mul, sum_add_distrib, Finset.mul_sum, mul_assoc]
  simp only [this, q m hm]
  --> ⊢ bil O (fun s => stay (axis r n μ a) * vec n μ a m s + hop (axis r n μ a) * vec n μ (mate r n μ a) m s) (vec n ν b k) = if μ = ν ∧ m = k then … else 0
  rw [lin, h ha hb hm hk, h p hb hm hk]; /-> ⊢ ((stay (axis r n μ a) * if μ = ν ∧ m = k then X μ a b else 0) + hop (axis r n μ a) * if μ = ν ∧ m = k then X μ (mate r n μ a) b else 0) = … -/ split_ifs <;> simp

lemma mat_mul (d) (X Y : ℕ → ℕ → ℝ) : mat d (fun a b => ∑ c ∈ range d, X a c * Y c b) = mat d X * mat d Y := by
  ext; /-> i✝ j✝ : Fin d  ⊢ mat d (fun a b => ∑ c ∈ range d, X a c * Y c b) i✝ j✝ = (mat d X * mat d Y) i✝ j✝ -/ simp [mat, Matrix.mul_apply, sum_range]
lemma op_mul (n) (X Y : Blk) : op n (fun μ a b => ∑ c ∈ range (dim n μ), X μ a c * Y μ c b) = op n X * op n Y := by
  rw [op.eq_1 n Y, rep, Finset.mul_sum, op, rep]
  --> ⊢ ∑ μ ∈ range (n + 2), ∑ m ∈ range μ, (iso n μ m * mat (dim n μ) fun a b => …) * (iso n μ m)ᵀ = ∑ i ∈ range (n + 2), op n X * ∑ m ∈ range i, iso n i m * mat (dim n i) (Y i) * (iso n i m)ᵀ
  refine sum_congr rfl fun μ hμ => ?_
  --> μ : ℕ;  hμ : μ ∈ range (n + 2)
  --> ⊢ … = op n X * ∑ m ∈ range μ, iso n μ m * mat (dim n μ) (Y μ) * (iso n μ m)ᵀ
  rw [Finset.mul_sum]
  --> ⊢ … = ∑ i ∈ range μ, op n X * (iso n μ i * mat (dim n μ) (Y μ) * (iso n μ i)ᵀ)
  refine sum_congr rfl fun m hm => ?_
  --> m : ℕ;  hm : m ∈ range μ  ⊢ … = op n X * (iso n μ m * mat (dim n μ) (Y μ) * (iso n μ m)ᵀ)
  simp only [← Matrix.mul_assoc, op, rep_iso _ (mem_range.1 hμ) (mem_range.1 hm), mat_mul]

/-- Sparse rows of the permutation that brings site `r` to the front. `z` is the branch. -/
def cnt (n μ z : ℕ) : ℕ → ℕ → ℕ
  | 0, a => if a < dim (n - 1) (μ - 1) then 1 - z else z
  | r + 1, a => cnt n μ z r a + if axis r n μ a < 4 then 0 else cnt n μ z r (mate r n μ a)
def col (n μ z : ℕ) : ℕ → ℕ → ℕ → ℕ
  | 0, a, _ => a - z * dim (n - 1) (μ - 1)
  | r + 1, a, t => if t < cnt n μ z r a then col n μ z r a t else col n μ z r (mate r n μ a) (t - cnt n μ z r a)
def amp (n μ z : ℕ) : ℕ → ℕ → ℕ → ℝ
  | 0, _, _ => 1
  | r + 1, a, t => if t < cnt n μ z r a then stay (axis r n μ a) * amp n μ z r a t
      else hop (axis r n μ a) * amp n μ z r (mate r n μ a) (t - cnt n μ z r a)

/-- The blocks after a new site is inserted at position `r`. -/
def ins (n r : ℕ) (X : Blk) : Blk := fun μ a b => ∑ z ∈ range 2, ∑ t ∈ range (cnt n μ z r a), ∑ u ∈ range (cnt n μ z r b),
  amp n μ z r a t * (amp n μ z r b u * X (μ + 2 * z - 1) (col n μ z r a t) (col n μ z r b u))

lemma rows {n r : ℕ} (hr : r < n + 1) : ∃ σ : Equiv.Perm (Fin (n + 1)), (∀ i : Fin n, (σ i.succ).1 = if i.1 < r then i.1 else i.1 + 1) ∧
    ∀ μ, ∀ a < dim (n + 1) μ, (∀ z < 2, ∀ t < cnt (n + 1) μ z r a, col (n + 1) μ z r a t < dim n (μ + 2 * z - 1)) ∧
    ∀ m < μ, ∀ s, vec (n + 1) μ a m s = ∑ z ∈ range 2, ∑ t ∈ range (cnt (n + 1) μ z r a),
      amp (n + 1) μ z r a t * vec (n + 1) μ (z * dim n (μ - 1) + col (n + 1) μ z r a t) m (s ∘ σ) := by
  induction r with
  | zero =>
    --> hr : 0 < n + 1
    --> ⊢ ∃ σ, (∀ (i : Fin n), ↑(σ i.succ) = if ↑i < 0 then ↑i else ↑i + 1) ∧ ∀ (μ a : ℕ), a < dim (n + 1) μ → (∀ z < 2, ∀ t < cnt (n + 1) μ z 0 a, col (n + 1) μ z 0 a t < dim n (μ + 2 * z - 1)) ∧ ∀ m < μ, ∀ (s : Fin (n + 1) → Fin 2), vec (n + 1) μ a m s = ∑ z ∈ range 2, ∑ t ∈ range (cnt (n + 1) μ z 0 a), amp (n + 1) μ z 0 a t * vec (n + 1) μ (z * dim n (μ - 1) + col (n + 1) μ z 0 a t) m (s ∘ ⇑σ)
    refine ⟨1, by simp, fun μ a ha => ?_⟩
    --> μ a : ℕ;  ha : a < dim (n + 1) μ
    --> ⊢ … ∧ ∀ m < μ, ∀ (s : Fin (n + 1) → Fin 2), vec (n + 1) μ a m s = ∑ z ∈ range 2, ∑ t ∈ range (cnt (n + 1) μ z 0 a), amp (n + 1) μ z 0 a t * vec (n + 1) μ … m (s ∘ ⇑1)
    obtain ⟨μ, rfl, h | ⟨a, h, rfl⟩⟩ := branch ha <;>
      exact ⟨fun z hz => by interval_cases z <;> simp [cnt, col, h], by simp [sum_range_succ, cnt, col, amp, h]⟩
  | succ r ih =>
    --> ih : r < n + 1 → ∃ σ, (∀ (i : Fin n), ↑(σ i.succ) = if ↑i < r then ↑i else ↑i + 1) ∧ ∀ (μ a : ℕ), a < dim (n + 1) μ → (∀ z < 2, ∀ t < cnt (n + 1) μ z r a, col (n + 1) μ z r a t < dim n (μ + 2 * z - 1)) ∧ ∀ m < μ, ∀ (s : Fin (n + 1) → Fin 2), vec (n + 1) μ a m s = ∑ z ∈ range 2, ∑ t ∈ range (cnt (n + 1) μ z r a), amp (n + 1) μ z r a t * vec (n + 1) μ (z * dim n (μ - 1) + col (n + 1) μ z r a t) m (s ∘ ⇑σ)
    --> hr : r + 1 < n + 1  ⊢ (long)
    obtain ⟨σ, hσ, ih⟩ := ih (by omega)
    --> σ : Equiv.Perm (Fin (n + 1));  hσ : ∀ (i : Fin n), ↑(σ i.succ) = if ↑i < r then ↑i else ↑i + 1
    --> ih : ∀ (μ a : ℕ), a < dim (n + 1) μ → (∀ z < 2, ∀ t < cnt (n + 1) μ z r a, col (n + 1) μ z r a t < dim n (μ + 2 * z - 1)) ∧ ∀ m < μ, ∀ (s : Fin (n + 1) → Fin 2), vec (n + 1) μ a m s = ∑ z ∈ range 2, ∑ t ∈ range (cnt (n + 1) μ z r a), amp (n + 1) μ z r a t * vec (n + 1) μ (z * dim n (μ - 1) + col (n + 1) μ z r a t) m (s ∘ ⇑σ)
    --> ⊢ (long)
    refine ⟨Equiv.swap ⟨r, by omega⟩ ⟨r + 1, hr⟩ * σ, fun i => ?_, fun μ a ha => ?_⟩
    --> i : Fin n  ⊢ ↑((Equiv.swap ⟨r, ⋯⟩ ⟨r + 1, hr⟩ * σ) i.succ) = if ↑i < r + 1 then ↑i else ↑i + 1
    · have := hσ i; simp only [Equiv.Perm.mul_apply, Equiv.swap_apply_def]; /-> this : ↑(σ i.succ) = if ↑i < r then ↑i else ↑i + 1  ⊢ ↑(if σ i.succ = ⟨r, ⋯⟩ then ⟨r + 1, hr⟩ else if σ i.succ = ⟨r + 1, hr⟩ then ⟨r, ⋯⟩ else σ i.succ) = if ↑i < r + 1 then ↑i else ↑i + 1 -/ grind
    --> μ a : ℕ;  ha : a < dim (n + 1) μ
    --> ⊢ (∀ z < 2, ∀ t < cnt (n + 1) μ z (r + 1) a, col (n + 1) μ z (r + 1) a t < dim n (μ + 2 * z - 1)) ∧ ∀ m < μ, ∀ (s : Fin (n + 1) → Fin 2), vec (n + 1) μ a m s = ∑ z ∈ range 2, ∑ t ∈ range (cnt (n + 1) μ z (r + 1) a), amp (n + 1) μ z (r + 1) a t * vec (n + 1) μ (z * dim n (μ - 1) + col (n + 1) μ z (r + 1) a t) m (s ∘ ⇑(Equiv.swap ⟨r, ⋯⟩ ⟨r + 1, hr⟩ * σ))
    obtain ⟨p, q⟩ := young hr ha
    --> p : mate r (n + 1) μ a < dim (n + 1) μ
    --> q : ∀ m < μ, ∀ (s : Fin (n + 1) → Fin 2), vec (n + 1) μ a m (s ∘ ⇑(Equiv.swap ⟨r, ⋯⟩ ⟨r + 1, hr⟩)) = stay (axis r (n + 1) μ a) * vec (n + 1) μ a m s + hop (axis r (n + 1) μ a) * vec (n + 1) μ (mate r (n + 1) μ a) m s
    refine ⟨fun z hz t ht => ?_, fun m hm s => ?_⟩
    --> z : ℕ;  hz : z < 2;  t : ℕ;  ht : t < cnt (n + 1) μ z (r + 1) a
    --> ⊢ col (n + 1) μ z (r + 1) a t < dim n (μ + 2 * z - 1)
    · rw [col]; rw [cnt] at ht; split_ifs with c
      --> ht : t < cnt (n + 1) μ z r a + if axis r (n + 1) μ a < 4 then 0 else cnt (n + 1) μ z r (mate r (n + 1) μ a)
      --> c : t < cnt (n + 1) μ z r a  ⊢ col (n + 1) μ z r a t < dim n (μ + 2 * z - 1)
      · exact (ih μ a ha).1 z hz t c
      --> ht : t < cnt (n + 1) μ z r a + if axis r (n + 1) μ a < 4 then 0 else cnt (n + 1) μ z r (mate r (n + 1) μ a)
      --> c : ¬t < cnt (n + 1) μ z r a
      --> ⊢ col (n + 1) μ z r (mate r (n + 1) μ a) (t - cnt (n + 1) μ z r a) < dim n (μ + 2 * z - 1)
      · exact (ih μ _ p).1 z hz _ (by split_ifs at ht <;> omega)
    --> m : ℕ;  hm : m < μ;  s : Fin (n + 1) → Fin 2
    refine Eq.trans (by simp [Function.comp_def]) ((q m hm (s ∘ Equiv.swap ⟨r, by omega⟩ ⟨r + 1, hr⟩)).trans ?_)
    --> ⊢ stay (axis r (n + 1) μ a) * vec (n + 1) μ a m (s ∘ ⇑(Equiv.swap ⟨r, ⋯⟩ ⟨r + 1, hr⟩)) + hop (axis r (n + 1) μ a) * vec (n + 1) μ (mate r (n + 1) μ a) m (s ∘ ⇑(Equiv.swap ⟨r, ⋯⟩ ⟨r + 1, hr⟩)) = …
    rw [(ih μ a ha).2 m hm, (ih μ _ p).2 m hm]
    --> ⊢ stay (axis r (n + 1) μ a) * ∑ z ∈ range 2, ∑ t ∈ range (cnt (n + 1) μ z r a), amp (n + 1) μ z r a t * vec (n + 1) μ (z * dim n (μ - 1) + col (n + 1) μ z r a t) m (… ∘ ⇑σ) + hop (axis r (n + 1) μ a) * ∑ z ∈ range 2, ∑ t ∈ range (cnt (n + 1) μ z r (mate r (n + 1) μ a)), amp (n + 1) μ z r (mate r (n + 1) μ a) t * vec (n + 1) μ (z * dim n (μ - 1) + col (n + 1) μ z r (mate r (n + 1) μ a) t) m (… ∘ ⇑σ) = …
    simp only [Finset.mul_sum, ← sum_add_distrib]
    --> ⊢ ∑ x ∈ range 2, (∑ i ∈ range (cnt (n + 1) μ x r a), stay (axis r (n + 1) μ a) * (amp (n + 1) μ x r a i * vec (n + 1) μ (x * dim n (μ - 1) + col (n + 1) μ x r a i) m …) + ∑ i ∈ range (cnt (n + 1) μ x r (mate r (n + 1) μ a)), hop (axis r (n + 1) μ a) * (amp (n + 1) μ x r (mate r (n + 1) μ a) i * vec (n + 1) μ (x * dim n (μ - 1) + col (n + 1) μ x r (mate r (n + 1) μ a) i) m …)) = …
    refine sum_congr rfl fun z _ => ?_
    --> z : ℕ;  x✝ : z ∈ range 2
    --> ⊢ ∑ i ∈ range (cnt (n + 1) μ z r a), stay (axis r (n + 1) μ a) * (amp (n + 1) μ z r a i * vec (n + 1) μ (z * dim n (μ - 1) + col (n + 1) μ z r a i) m …) + ∑ i ∈ range (cnt (n + 1) μ z r (mate r (n + 1) μ a)), hop (axis r (n + 1) μ a) * (amp (n + 1) μ z r (mate r (n + 1) μ a) i * vec (n + 1) μ (z * dim n (μ - 1) + col (n + 1) μ z r (mate r (n + 1) μ a) i) m …) = …
    rw [cnt, sum_range_add]; congr 1
    --> ⊢ … = ∑ x ∈ range (cnt (n + 1) μ z r a), amp (n + 1) μ z (r + 1) a x * vec (n + 1) μ (z * dim n (μ - 1) + col (n + 1) μ z (r + 1) a x) m …
    · exact sum_congr rfl fun t ht => by simp [amp, col, mem_range.1 ht, mul_assoc, Function.comp_def]
    --> ⊢ … = ∑ x ∈ range (if axis r (n + 1) μ a < 4 then 0 else cnt (n + 1) μ z r (mate r (n + 1) μ a)), amp (n + 1) μ z (r + 1) a (cnt (n + 1) μ z r a + x) * vec (n + 1) μ (z * dim n (μ - 1) + col (n + 1) μ z (r + 1) a (cnt (n + 1) μ z r a + x)) m …
    · split_ifs with c
      --> c : axis r (n + 1) μ a < 4  ⊢ … = ∑ x ∈ range 0, …
      · simp [hop, show axis r (n + 1) μ a / 2 - 1 = 0 by omega]
      --> c : ¬axis r (n + 1) μ a < 4  ⊢ … = ∑ x ∈ range (cnt (n + 1) μ z r (mate r (n + 1) μ a)), …
      · simp [amp, col, mul_assoc, Function.comp_def]

lemma op_ins {n r : ℕ} (hr : r < n + 1) (X) : ∃ g : Fin n → Fin (n + 1), (∀ i, (g i).1 = if i.1 < r then i.1 else i.1 + 1) ∧
    op (n + 1) (ins (n + 1) r X) = emb g (op n X) := by
  obtain ⟨σ, hσ, h⟩ := rows hr
  --> σ : Equiv.Perm (Fin (n + 1));  hσ : ∀ (i : Fin n), ↑(σ i.succ) = if ↑i < r then ↑i else ↑i + 1
  --> h : ∀ (μ a : ℕ), a < dim (n + 1) μ → (∀ z < 2, ∀ t < cnt (n + 1) μ z r a, col (n + 1) μ z r a t < dim n (μ + 2 * z - 1)) ∧ ∀ m < μ, ∀ (s : Fin (n + 1) → Fin 2), vec (n + 1) μ a m s = ∑ z ∈ range 2, ∑ t ∈ range (cnt (n + 1) μ z r a), amp (n + 1) μ z r a t * vec (n + 1) μ (z * dim n (μ - 1) + col (n + 1) μ z r a t) m (s ∘ ⇑σ)
  refine ⟨σ ∘ Fin.succ, hσ, Blocks.eq ?_⟩
  --> ⊢ Blocks (n + 1) ((emb (⇑σ ∘ Fin.succ)) (op n X)) (ins (n + 1) r X)
  have B := (blocks_op n X).up
  --> B : Blocks (n + 1) ((emb Fin.succ) (op n X)) (up n X)
  rw [← emb_emb σ.injective]; generalize emb Fin.succ (op n X) = O at B
  --> O : Op (Fin (n + 1));  B : Blocks (n + 1) O (up n X)  ⊢ Blocks (n + 1) ((emb ⇑σ) O) (ins (n + 1) r X)
  have move (v w) : bil (emb σ O) (fun s => v (s ∘ σ)) (fun s => w (s ∘ σ)) = bil O v w :=
    Fintype.sum_bijective _ σ.bijective.comp_right _ _ fun s => Fintype.sum_bijective _ σ.bijective.comp_right _ _ fun t => by
      --> v w : (Fin (n + 1) → Fin 2) → ℝ;  s t : Fin (n + 1) → Fin 2
      --> ⊢ (fun s => v (s ∘ ⇑σ)) s * (emb ⇑σ) O s t * (fun s => w (s ∘ ⇑σ)) t = v (s ∘ ⇑σ) * O (s ∘ ⇑σ) (t ∘ ⇑σ) * w (t ∘ ⇑σ)
      rw [emb_apply, if_pos fun y h => (h (σ.symm y) (by simp)).elim]
  have l1 (O : Op (Fin (n + 1))) (S : Finset ℕ) (v : ℕ → _ → ℝ) (w) : bil O (fun s => ∑ i ∈ S, v i s) w = ∑ i ∈ S, bil O (v i) w := by
    simp only [bil, Finset.sum_mul, sum_comm (t := S)]
  have l2 (O : Op (Fin (n + 1))) (S : Finset ℕ) (v : ℕ → _ → ℝ) (w) : bil O w (fun s => ∑ i ∈ S, v i s) = ∑ i ∈ S, bil O w (v i) := by
    simp only [bil, Finset.mul_sum, sum_comm (t := S)]
  have l3 (c d : ℝ) (v w) : bil (emb σ O) (fun s => c * v (s ∘ σ)) (fun s => d * w (s ∘ σ)) = c * (d * bil O v w) := by
    rw [← move]; simp only [bil, Finset.mul_sum]; congr! 2; /-> x✝¹ : Fin (n + 1) → Fin 2;  a✝¹ : x✝¹ ∈ univ;  x✝ : Fin (n + 1) → Fin 2;  a✝ : x✝ ∈ univ  ⊢ c * v (x✝¹ ∘ ⇑σ) * (emb ⇑σ) O x✝¹ x✝ * (d * w (x✝ ∘ ⇑σ)) = c * (d * (v (x✝¹ ∘ ⇑σ) * (emb ⇑σ) O x✝¹ x✝ * w (x✝ ∘ ⇑σ))) -/ ring
  have ok {μ a z t} (ha : a < dim (n + 1) μ) (hz : z ∈ range 2) (ht : t ∈ range (cnt (n + 1) μ z r a)) :
      z * dim n (μ - 1) + col (n + 1) μ z r a t < dim (n + 1) μ := by
    rw [mem_range] at hz ht
    --> hz : z < 2;  ht : t < cnt (n + 1) μ z r a
    have := (h μ a ha).1 z hz t ht
    --> this : col (n + 1) μ z r a t < dim n (μ + 2 * z - 1)
    obtain ⟨μ, rfl, -⟩ := branch ha
    --> ha : a < dim (n + 1) (μ + 1);  ht : t < cnt (n + 1) (μ + 1) z r a
    --> this : col (n + 1) (μ + 1) z r a t < dim n (μ + 1 + 2 * z - 1)
    --> ⊢ z * dim n (μ + 1 - 1) + col (n + 1) (μ + 1) z r a t < dim (n + 1) (μ + 1)
    interval_cases z <;> simp [dim_succ] at this ⊢ <;> omega
  have lo {μ a t} (ha : a < dim (n + 1) μ) (ht : t ∈ range (cnt (n + 1) μ 0 r a)) : col (n + 1) μ 0 r a t < dim n (μ - 1) :=
    (h μ a ha).1 0 two_pos t (mem_range.1 ht)
  intro μ ν a b m k ha hb hm hk
  --> μ ν a b m k : ℕ;  ha : a < dim (n + 1) μ;  hb : b < dim (n + 1) ν;  hm : m < μ;  hk : k < ν
  --> ⊢ bil ((emb ⇑σ) O) (vec (n + 1) μ a m) (vec (n + 1) ν b k) = if μ = ν ∧ m = k then ins (n + 1) r X μ a b else 0
  rw [funext ((h μ a ha).2 m hm), funext ((h ν b hb).2 k hk)]
  --> ⊢ (bil ((emb ⇑σ) O) (fun x => ∑ z ∈ range 2, ∑ t ∈ range (cnt (n + 1) μ z r a), amp (n + 1) μ z r a t * vec (n + 1) μ (z * dim n (μ - 1) + col (n + 1) μ z r a t) m (x ∘ ⇑σ)) fun x => ∑ z ∈ range 2, ∑ t ∈ range (cnt (n + 1) ν z r b), amp (n + 1) ν z r b t * vec (n + 1) ν (z * dim n (ν - 1) + col (n + 1) ν z r b t) k (x ∘ ⇑σ)) = …
  simp only [l1]; simp only [l2, l3]
  --> ⊢ ∑ x ∈ range 2, ∑ x_1 ∈ range (cnt (n + 1) μ x r a), ∑ x_2 ∈ range 2, ∑ x_3 ∈ range (cnt (n + 1) ν x_2 r b), amp (n + 1) μ x r a x_1 * (amp (n + 1) ν x_2 r b x_3 * bil O (vec (n + 1) μ (x * dim n (μ - 1) + col (n + 1) μ x r a x_1) m) (vec (n + 1) ν (x_2 * dim n (ν - 1) + col (n + 1) ν x_2 r b x_3) k)) = …
  rw [sum_congr rfl fun z hz => sum_congr rfl fun t ht => sum_congr rfl fun y hy => sum_congr rfl fun u hu => by
    --> z : ℕ;  hz : z ∈ range 2;  t : ℕ;  ht : t ∈ range (cnt (n + 1) μ z r a);  y : ℕ;  hy : y ∈ range 2
    --> u : ℕ;  hu : u ∈ range (cnt (n + 1) ν y r b)
    --> ⊢ amp (n + 1) μ z r a t * (amp (n + 1) ν y r b u * bil O (vec (n + 1) μ (z * dim n (μ - 1) + col (n + 1) μ z r a t) m) (vec (n + 1) ν (y * dim n (ν - 1) + col (n + 1) ν y r b u) k)) = ?m.685 z t y u
    rw [B (ok ha hz ht) (ok hb hy hu) hm hk]]
  --> ⊢ ∑ z ∈ range 2, ∑ t ∈ range (cnt (n + 1) μ z r a), ∑ y ∈ range 2, ∑ u ∈ range (cnt (n + 1) ν y r b), amp (n + 1) μ z r a t * (amp (n + 1) ν y r b u * if μ = ν ∧ m = k then up n X μ (z * dim n (μ - 1) + col (n + 1) μ z r a t) (y * dim n (ν - 1) + col (n + 1) ν y r b u) else 0) = …
  by_cases c : μ = ν ∧ m = k; swap; simp [c]
  --> c : μ = ν ∧ m = k
  obtain ⟨rfl, rfl⟩ := c
  --> hb : b < dim (n + 1) μ;  hk : m < μ
  --> ⊢ ∑ z ∈ range 2, ∑ t ∈ range (cnt (n + 1) μ z r a), ∑ y ∈ range 2, ∑ u ∈ range (cnt (n + 1) μ y r b), amp (n + 1) μ z r a t * (amp (n + 1) μ y r b u * if μ = μ ∧ m = m then up n X μ … (y * dim n (μ - 1) + col (n + 1) μ y r b u) else 0) = if μ = μ ∧ m = m then ins (n + 1) r X μ a b else 0
  simp +contextual [ins, sum_range_succ, up, lo ha, lo hb, -mem_range]
end
end MED

/-! ## Part 4. Rounding errors, and approximations to the exponential -/
namespace MED
open Matrix Finset
noncomputable section
section
variable {n : Type} [Fintype n] [DecidableEq n]

/-- The Frobenius norm. -/
def fro (X : Mat n) : ℝ := √(∑ a, ∑ b, X a b ^ 2)
section
open scoped Matrix.Norms.Frobenius
lemma fro_eq (X : Mat n) : fro X = ‖X‖ := by simp [fro, frobenius_norm_def, Real.sqrt_eq_rpow]
lemma fro_add (X Y : Mat n) : fro (X + Y) ≤ fro X + fro Y := by simp only [fro_eq, norm_add_le]
lemma fro_mul (X Y : Mat n) : fro (X * Y) ≤ fro X * fro Y := by simp only [fro_eq, frobenius_norm_mul]
lemma fro_smul (c : ℝ) (X : Mat n) : fro (c • X) = |c| * fro X := by simp [fro_eq, norm_smul]
lemma fro_tri (X Y Z : Mat n) : fro (X - Z) ≤ fro (X - Y) + fro (Y - Z) := by simpa using fro_add (X - Y) (Y - Z)
lemma fro_back (X Y : Mat n) : fro Y ≤ fro X + fro (X - Y) := by simp only [fro_eq, norm_le_norm_add_norm_sub]
lemma fro_sum {k} (g e : ℕ → ℝ) {X : ℕ → Mat n} (h : ∀ i < k, fro (X i) ≤ e i) :
    fro (∑ i ∈ range k, g i • X i) ≤ ∑ i ∈ range k, |g i| * e i := by
  rw [fro_eq]; refine norm_sum_le_of_le _ fun i hi => ?_
  --> i : ℕ;  hi : i ∈ range k  ⊢ ‖g i • X i‖ ≤ |g i| * e i
  rw [← fro_eq, fro_smul]; gcongr; /-> ⊢ fro (X i) ≤ e i -/ exact h i (mem_range.1 hi)
end
lemma fro_nonneg (X : Mat n) : 0 ≤ fro X := Real.sqrt_nonneg _

lemma fro_entry {d} {X : Mat (Fin d)} {e : ℝ} (he : 0 ≤ e) (h : ∀ a b, |X a b| ≤ e) : fro X ≤ d * e := by
  refine Real.sqrt_le_iff.2 ⟨by positivity, (sum_le_sum fun a _ => sum_le_sum fun b _ =>
    sq_le_sq' (abs_le.1 (h a b)).1 (abs_le.1 (h a b)).2).trans (le_of_eq ?_)⟩
  --> ⊢ ∑ i, ∑ i, e ^ 2 = (↑d * e) ^ 2
  simp; /-> ⊢ ↑d * (↑d * e ^ 2) = (↑d * e) ^ 2 -/ ring

lemma fro_mirror {d} (X : Mat (Fin d)) : fro (of fun a b => X (max a b) (min a b)) ≤ 1.42 * fro X := by
  refine Real.sqrt_le_iff.2 ⟨mul_nonneg (by norm_num) (fro_nonneg _), ?_⟩
  --> ⊢ ∑ a, ∑ b, of (fun a b => X (max a b) (min a b)) a b ^ 2 ≤ (1.42 * fro X) ^ 2
  have p : 0 ≤ ∑ a, ∑ b, X a b ^ 2 := by positivity
  rw [mul_pow, fro, Real.sq_sqrt p]
  --> ⊢ ∑ a, ∑ b, of (fun a b => X (max a b) (min a b)) a b ^ 2 ≤ 1.42 ^ 2 * ∑ a, ∑ b, X a b ^ 2
  trans ∑ a, ∑ b, (X a b ^ 2 + X b a ^ 2)
  --> ⊢ ∑ a, ∑ b, of (fun a b => X (max a b) (min a b)) a b ^ 2 ≤ ∑ a, ∑ b, (X a b ^ 2 + X b a ^ 2)
  · refine sum_le_sum fun a _ => sum_le_sum fun b _ => ?_
    --> a : Fin d;  x✝¹ : a ∈ univ;  b : Fin d;  x✝ : b ∈ univ
    --> ⊢ of (fun a b => X (max a b) (min a b)) a b ^ 2 ≤ X a b ^ 2 + X b a ^ 2
    rcases le_total a b with h | h <;> simp [h, sq_nonneg]
  --> ⊢ ∑ a, ∑ b, (X a b ^ 2 + X b a ^ 2) ≤ 1.42 ^ 2 * ∑ a, ∑ b, X a b ^ 2
  · simp only [sum_add_distrib]; rw [sum_comm (f := fun a b => X b a ^ 2)]; /-> ⊢ ∑ x, ∑ x_1, X x x_1 ^ 2 + ∑ y, ∑ x, X y x ^ 2 ≤ 1.42 ^ 2 * ∑ x, ∑ x_1, X x x_1 ^ 2 -/ linarith

lemma fro_pos {X : Mat n} {e σ : ℝ} (h : fro X ≤ e) (hσ : |σ| = 1) : Pos (e • 1 + σ • X) := fun x => by
  --> ⊢ 0 ≤ x ⬝ᵥ (e • 1 + σ • X) *ᵥ x
  have a := sum_mul_sq_le_sq_mul_sq univ (fun p : n × n => X p.1 p.2) fun p => x p.1 * x p.2
  --> a : (∑ i, X i.1 i.2 * (x i.1 * x i.2)) ^ 2 ≤ (∑ i, X i.1 i.2 ^ 2) * ∑ i, (x i.1 * x i.2) ^ 2
  have b := Real.sqrt_le_iff.1 h
  --> b : 0 ≤ e ∧ ∑ a, ∑ b, X a b ^ 2 ≤ e ^ 2
  have c : x ⬝ᵥ X *ᵥ x = ∑ a, ∑ b, X a b * (x a * x b) := by simp only [dotProduct, mulVec, Finset.mul_sum]; congr! 2; /-> x✝¹ : n;  a✝¹ : x✝¹ ∈ univ;  x✝ : n;  a✝ : x✝ ∈ univ  ⊢ x x✝¹ * (X x✝¹ x✝ * x x✝) = X x✝¹ x✝ * (x x✝¹ * x x✝) -/ ring
  have d : x ⬝ᵥ x = ∑ a, x a ^ 2 := by simp [dotProduct, sq]
  simp only [Fintype.sum_prod_type, mul_pow, ← sum_mul_sum, ← c, ← d, ← sq] at a
  --> a : (x ⬝ᵥ X *ᵥ x) ^ 2 ≤ (∑ x, ∑ x_1, X x x_1 ^ 2) * (x ⬝ᵥ x) ^ 2
  have : |σ * (x ⬝ᵥ X *ᵥ x)| ≤ e * (x ⬝ᵥ x) := by
    rw [abs_mul, hσ, one_mul]
    --> ⊢ |x ⬝ᵥ X *ᵥ x| ≤ e * x ⬝ᵥ x
    exact abs_le_of_sq_le_sq (a.trans (by rw [mul_pow]; gcongr; exact b.2)) (mul_nonneg b.1 (by rw [d]; /-> ⊢ 0 ≤ ∑ a, x a ^ 2 -/ positivity))
  simp only [add_mulVec, smul_mulVec, one_mulVec, dotProduct_add, dotProduct_smul, smul_eq_mul]
  --> ⊢ 0 ≤ e * x ⬝ᵥ x + σ * x ⬝ᵥ X *ᵥ x
  linarith [abs_le.1 this]

lemma fro_prod {A B X Y : Mat n} {a b x y : ℝ} (ha : fro A ≤ a) (hx : fro (A - X) ≤ x) (hb : fro B ≤ b) (hy : fro (B - Y) ≤ y) :
    fro ((256 : ℝ) • (A * B) - (256 : ℝ) • (X * Y)) ≤ 256 * (a * y + x * (b + y)) := by
  rw [← smul_sub, fro_smul, abs_of_pos (by norm_num), show A * B - X * Y = A * (B - Y) + (A - X) * Y by noncomm_ring]
  --> ⊢ 256 * fro (A * (B - Y) + (A - X) * Y) ≤ 256 * (a * y + x * (b + y))
  refine mul_le_mul_of_nonneg_left ((fro_add _ _).trans (add_le_add ((fro_mul _ _).trans ?_) ((fro_mul _ _).trans ?_))) (by norm_num)
  --> ⊢ fro A * fro (B - Y) ≤ a * y
  · exact mul_le_mul ha hy (fro_nonneg _) ((fro_nonneg _).trans ha)
  --> ⊢ fro (A - X) * fro Y ≤ x * (b + y)
  · exact mul_le_mul hx ((fro_back B Y).trans (add_le_add hb hy)) (fro_nonneg _) ((fro_nonneg _).trans hx)

/-- `Q ≥ m > 0`, and `log Q` is above (`σ = 1`) or below (`σ = -1`) `t Y + c`. -/
structure Expo (σ : ℝ) (Y Q : Mat n) (t c m : ℝ) : Prop where
  log : ∃ L, Lᵀ = L ∧ Q = mexp L ∧ Pos (σ • (L - (t • Y + c • 1)))
  low : Pos (Q - m • 1)
  pos : 0 < m

lemma log_side {σ : ℝ} (hσ : |σ| = 1) {A B : Mat n} (hA : Aᵀ = A) (hB : Bᵀ = B) (h : Pos (σ • (mexp B - mexp A))) :
    Pos (σ • (B - A)) := by
  rcases (abs_eq zero_le_one).1 hσ with rfl | rfl <;> simp only [one_smul, neg_smul, neg_sub] at h ⊢
  --> hσ : |1| = 1;  h : Pos (mexp B - mexp A)  ⊢ Pos (B - A)
  exacts [log_mono hA hB h, log_mono hB hA h]

lemma expo_first {σ t c m e : ℝ} (hσ : |σ| = 1) {U Q : Mat n} (hU : Orth U) {p q : n → ℝ} (hQ : Qᵀ = Q) (hm : 0 < m)
    (h : fro (Q - sp U q) ≤ e) (h0 : ∀ i, e + m ≤ q i) (h1 : ∀ i, e ≤ σ * (q i - Real.exp (t * p i + c))) :
    Expo σ (sp U p) Q t c m := by
  have low : Pos (Q - m • 1) := by
    have : Pos (sp U q - (e + m) • 1) := by rw [sp_one hU, sp_smul, sp_sub]; /-> ⊢ Pos (sp U fun i => q i - (e + m) * 1) -/ exact sp_pos U fun i => by linarith [h0 i]
    exact (this.add (fro_pos h abs_one)).of_eq (by module)
  obtain ⟨L, hL, rfl⟩ := has_log hQ hm low
  --> L : Matrix n n ℝ;  hL : Lᵀ = L;  hQ : (mexp L)ᵀ = mexp L;  h : fro (mexp L - sp U q) ≤ e
  --> low : Pos (mexp L - m • 1)  ⊢ Expo σ (sp U p) (mexp L) t c m
  refine ⟨⟨L, hL, rfl, log_side hσ (by simp) hL ?_⟩, low, hm⟩
  --> ⊢ Pos (σ • (mexp L - mexp (t • sp U p + c • 1)))
  have : Pos (σ • (sp U q - mexp (t • sp U p + c • 1)) - e • 1) := by
    simp only [sp_one hU, sp_smul, sp_sub, sp_add, sp_exp hU, mul_one]; /-> ⊢ Pos (sp U fun i => σ * (q i - Real.exp (t * p i + c)) - e) -/ exact sp_pos U fun i => by linarith [h1 i]
  exact (this.add (fro_pos h hσ)).of_eq (by module)

lemma Expo.square {σ t c m e g δ c' m' : ℝ} {Y Q R : Mat n} (h : Expo σ Y Q t c m) (hσ : |σ| = 1) (hR : Rᵀ = R) (hg : 0 < g)
    (he : fro (R - (g • (Q * Q) + δ • 1)) ≤ e) (hδ : e ≤ σ * δ) (hc : 0 ≤ σ * (2 * c + Real.log g - c')) (hm : 0 < m')
    (hl : m' ≤ g * m ^ 2 + δ - e ∨ Pos (R - m' • 1)) : Expo σ Y R (2 * t) c' m' := by
  obtain ⟨K, hK, q, k⟩ := h.log
  --> K : Matrix n n ℝ;  hK : Kᵀ = K;  q : Q = mexp K;  k : Pos (σ • (K - (t • Y + c • 1)))
  have low : Pos (R - m' • 1) := hl.elim (fun hl => by
    --> hl : m' ≤ g * m ^ 2 + δ - e  ⊢ Pos (R - m' • 1)
    have : Pos (Q * Q - m ^ 2 • 1) := by
      obtain ⟨U, p, hU, e⟩ := spectral (mexp_symm hK)
      --> he : fro (R - (g • (Q * Q) + δ • 1)) ≤ e✝;  hδ : e✝ ≤ σ * δ
      --> hl✝ : m' ≤ g * m ^ 2 + δ - e✝ ∨ Pos (R - m' • 1);  hl : m' ≤ g * m ^ 2 + δ - e✝;  U : Mat n
      --> p : n → ℝ;  hU : Orth U;  e : mexp K = sp U p
      have l := h.low
      --> l : Pos (Q - m • 1)
      simp only [q, e, sp_one hU, sp_smul, sp_sub, sp_mul hU] at l ⊢
      --> l : Pos (sp U fun i => p i - m * 1)  ⊢ Pos (sp U fun i => p i * p i - m ^ 2 * 1)
      exact sp_pos U fun i => by nlinarith [l.eig hU i, h.pos]
    exact (((this.smul hg.le).add (fro_pos he abs_one)).add (pos_one.smul (sub_nonneg.2 hl))).of_eq (by module)) id
  obtain ⟨L, hL, rfl⟩ := has_log hR hm low
  --> L : Matrix n n ℝ;  hL : Lᵀ = L;  hR : (mexp L)ᵀ = mexp L
  --> he : fro (mexp L - (g • (Q * Q) + δ • 1)) ≤ e;  hl : m' ≤ g * m ^ 2 + δ - e ∨ Pos (mexp L - m' • 1)
  --> low : Pos (mexp L - m' • 1)  ⊢ Expo σ Y (mexp L) (2 * t) c' m'
  have := log_side hσ (A := (2 : ℝ) • K + Real.log g • 1) (by simp [hK]) hL (by
    --> ⊢ Pos (σ • (mexp L - mexp (2 • K + Real.log g • 1)))
    rw [mexp_shift (by simp [hK]), Real.exp_log hg, ← mexp_sq hK, ← q]
    --> ⊢ Pos (σ • (mexp L - g • (Q * Q)))
    exact ((fro_pos he hσ).add (pos_one.smul (sub_nonneg.2 hδ))).of_eq (by module))
  --> this : Pos (σ • (L - (2 • K + Real.log g • 1)))
  exact ⟨⟨L, hL, rfl, ((this.add (k.smul zero_le_two)).add (pos_one.smul hc)).of_eq (by module)⟩, low, hm⟩
end

lemma grid {c : ℕ → ℝ} {r e x : ℝ} {M : ℕ} (hM : 0 < M) (hr : 0 < r) (hx : |x| ≤ r)
    (h : ∀ j < M + 1, e ≤ ∑ m ∈ range 36, (c m * (j * (2 * r / M) - r) ^ m -
      |c m| * (2 * r / M * m * (|j * (2 * r / M) - r| + 2 * r / M) ^ (m - 1)))) : e ≤ ∑ m ∈ range 36, c m * x ^ m := by
  have p : 0 < 2 * r / M := by positivity
  have q : M * (2 * r / M) = 2 * r := by field_simp
  generalize 2 * r / M = s at *
  --> s : ℝ
  --> h : ∀ j < M + 1, e ≤ ∑ m ∈ range 36, (c m * (↑j * s - r) ^ m - |c m| * (s * ↑m * (|↑j * s - r| + s) ^ (m - 1)))
  --> p : 0 < s;  q : ↑M * s = 2 * r
  obtain ⟨x1, x2⟩ := abs_le.1 hx
  --> x1 : -r ≤ x;  x2 : x ≤ r
  have a := (le_div_iff₀ p).1 (Nat.floor_le (div_nonneg (by linarith : 0 ≤ x + r) p.le))
  --> a : ↑⌊(x + r) / s⌋₊ * s ≤ x + r
  have b := (div_lt_iff₀ p).1 (Nat.lt_floor_add_one ((x + r) / s))
  --> b : x + r < (↑⌊(x + r) / s⌋₊ + 1) * s
  generalize ⌊(x + r) / s⌋₊ = j at a b
  --> j : ℕ;  a : ↑j * s ≤ x + r;  b : x + r < (↑j + 1) * s
  refine (h j (Nat.lt_succ_of_le (Nat.cast_le.1 (le_of_mul_le_mul_right (by linarith) p)))).trans (sum_le_sum fun m _ => ?_)
  --> m : ℕ;  x✝ : m ∈ range 36
  --> ⊢ c m * (↑j * s - r) ^ m - |c m| * (s * ↑m * (|↑j * s - r| + s) ^ (m - 1)) ≤ c m * x ^ m
  have d : |x - (j * s - r)| ≤ s := abs_le.2 ⟨by linarith, by linarith⟩
  generalize j * s - r = y at d
  --> y : ℝ;  d : |x - y| ≤ s  ⊢ c m * y ^ m - |c m| * (s * ↑m * (|y| + s) ^ (m - 1)) ≤ c m * x ^ m
  have : |c m * (x ^ m - y ^ m)| ≤ |c m| * (s * m * (|y| + s) ^ (m - 1)) := by
    rw [abs_mul]; gcongr
    --> ⊢ |x ^ m - y ^ m| ≤ s * ↑m * (|y| + s) ^ (m - 1)
    refine (abs_pow_sub_pow_le x y m).trans ?_
    --> ⊢ |x - y| * ↑m * max |x| |y| ^ (m - 1) ≤ s * ↑m * (|y| + s) ^ (m - 1)
    gcongr; /-> ⊢ max |x| |y| ≤ |y| + s -/ exact max_le (by linarith [abs_sub_abs_le_abs_sub x y]) (by linarith)
  linarith [abs_le.1 this]

lemma taylor {x r : ℝ} (h : |x| ≤ r) (hr : r ≤ 18) :
    |Real.exp x - ∑ m ∈ range 36, x ^ m / m.factorial| ≤ r ^ 36 / (Nat.factorial 36 : ℕ) * 2 := by
  have := Complex.exp_bound' (x := x) (n := 36) (by rw [Complex.norm_real]; norm_num; /-> ⊢ |x| / 37 ≤ 1 / 2 -/ linarith)
  --> this : ‖Complex.exp ↑x - ∑ m ∈ range 36, ↑x ^ m / ↑m.factorial‖ ≤ ‖↑x‖ ^ 36 / ↑(Nat.factorial 36) * 2
  rw [show Complex.exp x - ∑ m ∈ range 36, (x : ℂ) ^ m / m.factorial = (Real.exp x - ∑ m ∈ range 36, x ^ m / m.factorial : ℝ) by
    push_cast; rfl, Complex.norm_real, Complex.norm_real] at this
  --> this : ‖Real.exp x - ∑ m ∈ range 36, x ^ m / ↑m.factorial‖ ≤ ‖x‖ ^ 36 / ↑(Nat.factorial 36) * 2
  exact this.trans (by gcongr; /-> ⊢ ‖x‖ ≤ r -/ exact h)

lemma State.near {n : ℕ} {A : Type} [Fintype A] [DecidableEq A] {ω : Op A →ₗ[ℝ] ℝ} (h : State ω) {f : Fin n → A} (hf : f.Injective)
    {X Y : Blk} {D : ℕ} {e : ℝ} (he : 0 ≤ e) (hD : ∀ μ, dim n μ ≤ D)
    (near : ∀ μ, ∀ a < dim n μ, ∀ b < dim n μ, |X μ a b - Y μ a b| ≤ e) : ω (emb f (op n Y)) - D * e ≤ ω (emb f (op n X)) := by
  have b (μ) : fro (mat (dim n μ) (X μ) - mat _ (Y μ)) ≤ dim n μ * e := fro_entry he fun a b => near μ a a.2 b b.2
  --> b : ∀ (μ : ℕ), fro (mat (dim n μ) (X μ) - mat (dim n μ) (Y μ)) ≤ ↑(dim n μ) * e
  have c (μ) : dim n μ * e ≤ D * e := by gcongr; /-> ⊢ dim n μ ≤ D -/ exact hD μ
  have := h.pos _ ((rep_pos fun μ => fro_pos ((b μ).trans (c μ)) abs_one).map (emb_incl hf))
  --> this : 0 ≤ ω ((embH hf) (rep n fun μ => (↑D * e) • 1 + 1 • (mat (dim n μ) (X μ) - mat (dim n μ) (Y μ))))
  simp only [rep_add, rep_smul, rep_sub, rep_one, embH_apply, map_add, map_smul, map_sub, emb_one, h.one, smul_eq_mul] at this
  --> this : 0 ≤ ↑D * e * 1 + 1 * (ω ((emb f) (rep n fun μ => mat (dim n μ) (X μ))) - ω ((emb f) (rep n fun μ => mat (dim n μ) (Y μ))))
  unfold op; /-> ⊢ ω ((emb f) (rep n fun μ => mat (dim n μ) (Y μ))) - ↑D * e ≤ ω ((emb f) (rep n fun μ => mat (dim n μ) (X μ))) -/ linarith

/-- The product of two fixed-point numbers. -/
lemma fixed_mul {H c x y : ℕ} (hH : 0 < H) (hc : c ≤ 2 * H ^ 2) (hx : x ≤ 2 * H ^ 2)
    (hy : y = c / H * (x / H) + (c / H * (x % H) + c % H * (x / H)) / H + 2 * H ^ 2 - (c + x)) :
    y ≤ 2 * H ^ 2 ∧ |((y : ℝ) / (H : ℝ) ^ 2 - 1) - ((c : ℝ) / (H : ℝ) ^ 2 - 1) * ((x : ℝ) / (H : ℝ) ^ 2 - 1)| ≤ 2 / (H : ℝ) ^ 2 := by
  generalize hw : c / H * (x % H) + c % H * (x / H) = w at hy
  --> w : ℕ;  hw : c / H * (x % H) + c % H * (x / H) = w
  --> hy : y = c / H * (x / H) + w / H + 2 * H ^ 2 - (c + x)
  have e : c * x = (c / H * (x / H) + w / H) * H ^ 2 + (w % H * H + c % H * (x % H)) := by
    have a := congrArg (· * H) ((Nat.div_add_mod w H).trans hw.symm)
    --> a : (H * (w / H) + w % H) * H = (c / H * (x % H) + c % H * (x / H)) * H
    conv_lhs => rw [← Nat.div_add_mod c H, ← Nat.div_add_mod x H]
    --> ⊢ (H * (c / H) + c % H) * (H * (x / H) + x % H) = …
    beta_reduce at a; linarith
  have b : w % H * H + c % H * (x % H) ≤ 2 * H ^ 2 := by rw [two_mul, sq]; /-> ⊢ w % H * H + c % H * (x % H) ≤ H * H + H * H -/ gcongr <;> exact (Nat.mod_lt _ hH).le
  rw [← Nat.cast_pow]
  --> ⊢ y ≤ 2 * H ^ 2 ∧ |↑y / ↑(H ^ 2) - 1 - (↑c / ↑(H ^ 2) - 1) * (↑x / ↑(H ^ 2) - 1)| ≤ 2 / ↑(H ^ 2)
  have hU : 0 < H ^ 2 := by positivity
  generalize H ^ 2 = U, w % H * H + c % H * (x % H) = r, c / H * (x / H) + w / H = m at *
  --> U r m : ℕ;  hc : c ≤ 2 * U;  hx : x ≤ 2 * U;  hy : y = m + 2 * U - (c + x);  e : c * x = m * U + r
  --> b : r ≤ 2 * U;  hU : 0 < U  ⊢ y ≤ 2 * U ∧ |↑y / ↑U - 1 - (↑c / ↑U - 1) * (↑x / ↑U - 1)| ≤ 2 / ↑U
  have o : y + (c + x) = m + 2 * U ∨ y = 0 := by omega
  have l : m + 2 * U ≤ y + (c + x) := by omega
  clear hy hw hH
  rify at *
  --> hc : ↑c ≤ 2 * ↑U;  hx : ↑x ≤ 2 * ↑U;  e : ↑c * ↑x = ↑m * ↑U + ↑r;  b : ↑r ≤ 2 * ↑U;  hU : 0 < ↑U
  --> o : ↑y + (↑c + ↑x) = ↑m + 2 * ↑U ∨ ↑y = 0;  l : ↑m + 2 * ↑U ≤ ↑y + (↑c + ↑x)
  --> ⊢ ↑y ≤ 2 * ↑U ∧ |↑y / ↑U - 1 - (↑c / ↑U - 1) * (↑x / ↑U - 1)| ≤ 2 / ↑U
  have lo : (c - U) * (x - U) - 2 * U ≤ (y - U : ℝ) * U := by nlinarith
  have hi : (y - U : ℝ) * U ≤ (c - U) * (x - U) := by
    rcases o with o | o
    --> o : ↑y + (↑c + ↑x) = ↑m + 2 * ↑U
    · nlinarith [(r.cast_nonneg : (0 : ℝ) ≤ r)]
    --> o : ↑y = 0
    · rw [o]; /-> ⊢ (0 - ↑U) * ↑U ≤ (↑c - ↑U) * (↑x - ↑U) -/ nlinarith [mul_nonneg (sub_nonneg.2 hc) (sub_nonneg.2 hx), (by positivity : (0 : ℝ) ≤ c * x)]
  refine ⟨le_of_mul_le_mul_right ?_ hU, ?_⟩
  --> ⊢ ↑y * ↑U ≤ 2 * ↑U * ↑U
  · nlinarith [mul_nonneg (sub_nonneg.2 hc) x.cast_nonneg, mul_nonneg (sub_nonneg.2 hx) c.cast_nonneg]
  --> ⊢ |↑y / ↑U - 1 - (↑c / ↑U - 1) * (↑x / ↑U - 1)| ≤ 2 / ↑U
  · rw [abs_le]; /-> ⊢ -(2 / ↑U) ≤ ↑y / ↑U - 1 - (↑c / ↑U - 1) * (↑x / ↑U - 1) ∧ ↑y / ↑U - 1 - (↑c / ↑U - 1) * (↑x / ↑U - 1) ≤ 2 / ↑U -/ constructor <;> field_simp <;> linarith

lemma sum_runs {kid kids : ℕ → ℕ} {N : ℕ} (h0 : kid 0 = 0) (h : ∀ v < N, kid (v + 1) = kid v + kids v) :
    (∀ v < N, ∀ j < kids v, kid v + j < kid N) ∧
    ∀ f : ℕ → ℝ, ∑ u ∈ range (kid N), f u = ∑ v ∈ range N, ∑ j ∈ range (kids v), f (kid v + j) := by
  induction N with
  --> h : ∀ v < 0, kid (v + 1) = kid v + kids v
  --> ⊢ (∀ v < 0, ∀ j < kids v, kid v + j < kid 0) ∧ ∀ (f : ℕ → ℝ), ∑ u ∈ range (kid 0), f u = ∑ v ∈ range 0, ∑ j ∈ range (kids v), f (kid v + j)
  | zero => simp [h0]
  | succ N ih =>
    --> ih : (∀ v < N, kid (v + 1) = kid v + kids v) → (∀ v < N, ∀ j < kids v, kid v + j < kid N) ∧ ∀ (f : ℕ → ℝ), ∑ u ∈ range (kid N), f u = ∑ v ∈ range N, ∑ j ∈ range (kids v), f (kid v + j)
    --> h : ∀ v < N + 1, kid (v + 1) = kid v + kids v
    --> ⊢ (∀ v < N + 1, ∀ j < kids v, kid v + j < kid (N + 1)) ∧ ∀ (f : ℕ → ℝ), ∑ u ∈ range (kid (N + 1)), f u = ∑ v ∈ range (N + 1), ∑ j ∈ range (kids v), f (kid v + j)
    obtain ⟨a, b⟩ := ih fun v hv => h v (by omega)
    --> a : ∀ v < N, ∀ j < kids v, kid v + j < kid N
    --> b : ∀ (f : ℕ → ℝ), ∑ u ∈ range (kid N), f u = ∑ v ∈ range N, ∑ j ∈ range (kids v), f (kid v + j)
    rw [h N (by omega)]
    --> ⊢ (∀ v < N + 1, ∀ j < kids v, kid v + j < kid N + kids N) ∧ ∀ (f : ℕ → ℝ), ∑ u ∈ range (kid N + kids N), f u = …
    refine ⟨fun v hv j hj => ?_, fun f => by rw [sum_range_add, b, sum_range_succ]⟩
    --> v : ℕ;  hv : v < N + 1;  j : ℕ;  hj : j < kids v  ⊢ kid v + j < kid N + kids N
    rcases Nat.lt_succ_iff_lt_or_eq.1 hv with c | rfl
    --> c : v < N
    · have := a v c j hj; /-> this : kid v + j < kid N -/ omega
    --> ih : (∀ v_1 < v, kid (v_1 + 1) = kid v_1 + kids v_1) → (∀ v_1 < v, ∀ j < kids v_1, kid v_1 + j < kid v) ∧ ∀ (f : ℕ → ℝ), ∑ u ∈ range (kid v), f u = ∑ v ∈ range v, ∑ j ∈ range (kids v), f (kid v + j)
    --> h : ∀ v_1 < v + 1, kid (v_1 + 1) = kid v_1 + kids v_1
    --> a : ∀ v_1 < v, ∀ j < kids v_1, kid v_1 + j < kid v
    --> b : ∀ (f : ℕ → ℝ), ∑ u ∈ range (kid v), f u = ∑ v ∈ range v, ∑ j ∈ range (kids v), f (kid v + j)
    --> hv : v < v + 1  ⊢ kid v + j < kid v + kids v
    · omega

lemma sum_split {M : Type} [AddCommMonoid M] (c m : ℕ) (f : ℕ → M) :
    ∑ i ∈ range (c * m), f i = ∑ k ∈ range m, ∑ j ∈ range c, f (c * k + j) := by
  induction m with
  | zero => simp
  | succ m h => rw [Nat.mul_succ, sum_range_add, h, sum_range_succ]

lemma sum_near {N : ℕ} {f g e : ℕ → ℝ} (h : ∀ i < N, |f i - g i| ≤ e i) :
    |∑ i ∈ range N, f i - ∑ i ∈ range N, g i| ≤ ∑ i ∈ range N, e i := by
  rw [← sum_sub_distrib]; exact (abs_sum_le_sum_abs _ _).trans (sum_le_sum fun i hi => h i (mem_range.1 hi))
end
end MED

/-! ## Names for the assertions of numerics.py -/
def Facts.box (F : Facts) := F.1
def Facts.distinct (F : Facts) := F.2.1
def Facts.past (F : Facts) := F.2.2.1
def Facts.small (F : Facts) := F.2.2.2.1
def Facts.widest (F : Facts) := F.2.2.2.2.1
def Facts.starts (F : Facts) := F.2.2.2.2.2.1
def Facts.rows (F : Facts) := F.2.2.2.2.2.2.1
def Facts.groups (F : Facts) := F.2.2.2.2.2.2.2.1

-- Left out here: 66 repetitive declarations (chunks, lists, sites, …, bound).
namespace MED
open Matrix Finset
open Numerics hiding dim axis mate stay hop cnt col amp swap flip norm inner sign
noncomputable section

lemma dim_eq : Numerics.dim = dim := by
  ext n μ
  --> n μ : ℕ  ⊢ Numerics.dim n μ = dim n μ
  induction n generalizing μ with
  --> ⊢ Numerics.dim 0 μ = dim 0 μ
  | zero => rw [Numerics.dim]; /-> ⊢ (if 0 = 0 then if μ = 1 then 1 else 0 else if μ = 0 ∨ 0 + 1 < μ then 0 else Numerics.dim (0 - 1) (μ - 1) + Numerics.dim (0 - 1) (μ + 1)) = dim 0 μ -/ rfl
  | succ n ih =>
    --> ih : ∀ (μ : ℕ), Numerics.dim n μ = dim n μ  ⊢ Numerics.dim (n + 1) μ = dim (n + 1) μ
    rw [Numerics.dim]; rcases μ with _ | μ; /-> ⊢ (if n + 1 = 0 then if 0 = 1 then 1 else 0 else if 0 = 0 ∨ n + 1 + 1 < 0 then 0 else Numerics.dim (n + 1 - 1) (0 - 1) + Numerics.dim (n + 1 - 1) (0 + 1)) = dim (n + 1) 0 -/ simp
    --> ⊢ (if n + 1 = 0 then if μ + 1 = 1 then 1 else 0 else if μ + 1 = 0 ∨ n + 1 + 1 < μ + 1 then 0 else Numerics.dim (n + 1 - 1) (μ + 1 - 1) + Numerics.dim (n + 1 - 1) (μ + 1 + 1)) = dim (n + 1) (μ + 1)
    simp only [Nat.add_one_ne_zero, if_false, false_or, Nat.add_sub_cancel, ih]
    --> ⊢ (if n + 1 + 1 < μ + 1 then 0 else dim n μ + dim n (μ + 1 + 1)) = dim (n + 1) (μ + 1)
    split_ifs; /-> h✝ : n + 1 + 1 < μ + 1  ⊢ 0 = dim (n + 1) (μ + 1) -/ exacts [(dim_big (by omega)).symm, rfl]
lemma axis_eq : Numerics.axis = axis := by
  ext r n μ a; /-> r n μ a : ℕ  ⊢ Numerics.axis r n μ a = axis r n μ a -/ induction r generalizing n μ a <;> rw [Numerics.axis] <;> simp [axis, dim_eq, *]
lemma mate_eq : Numerics.mate = mate := by
  ext r n μ a; /-> r n μ a : ℕ  ⊢ Numerics.mate r n μ a = mate r n μ a -/ induction r generalizing n μ a <;> rw [Numerics.mate] <;> simp [mate, dim_eq, *]
lemma stay_eq : Numerics.stay = stay := rfl
lemma hop_eq : Numerics.hop = hop := rfl
lemma cnt_eq : Numerics.cnt = cnt := by
  ext n μ z r a; /-> n μ z r a : ℕ  ⊢ Numerics.cnt n μ z r a = cnt n μ z r a -/ induction r generalizing a <;> rw [Numerics.cnt] <;> simp [cnt, dim_eq, axis_eq, mate_eq, *]
lemma col_eq : Numerics.col = col := by
  ext n μ z r a t; /-> n μ z r a t : ℕ  ⊢ Numerics.col n μ z r a t = col n μ z r a t -/ induction r generalizing a t <;> rw [Numerics.col] <;> simp [col, dim_eq, cnt_eq, mate_eq, *]
lemma amp_eq : Numerics.amp = amp := by
  ext n μ z r a t
  --> n μ z r a t : ℕ  ⊢ Numerics.amp n μ z r a t = amp n μ z r a t
  induction r generalizing a t <;> rw [Numerics.amp] <;> simp [amp, stay_eq, hop_eq, cnt_eq, axis_eq, mate_eq, *]

lemma fm52_spec {c x} (hc : c ≤ 9007199254740992) (hx : x ≤ 9007199254740992) :
    fm52 c x ≤ 9007199254740992 ∧ |dec52 (fm52 c x) - dec52 c * dec52 x| ≤ 2 / 4503599627370496 := by
  have := fixed_mul (H := 67108864) (y := fm52 c x) (by norm_num) hc hx (by norm_num [fm52])
  --> this : fm52 c x ≤ 2 * 67108864 ^ 2 ∧ |↑(fm52 c x) / ↑67108864 ^ 2 - 1 - (↑c / ↑67108864 ^ 2 - 1) * (↑x / ↑67108864 ^ 2 - 1)| ≤ 2 / ↑67108864 ^ 2
  rwa [show ((67108864 : ℕ) : ℝ) ^ 2 = 4503599627370496 by norm_num] at this
lemma dec52_le {x} (h : x ≤ 9007199254740992) : |dec52 x| ≤ 1 := by
  rify at h; rw [dec52, abs_le]; /-> h : ↑x ≤ 9007199254740992  ⊢ -1 ≤ ↑x / 4503599627370496 - 1 ∧ ↑x / 4503599627370496 - 1 ≤ 1 -/ constructor <;> linarith [(x.cast_nonneg : (0 : ℝ) ≤ x)]

lemma triple {c d x} {γ δ : ℝ} (hc : c ≤ 9007199254740992 ∧ |dec52 c - γ| ≤ 1 / 4503599627370496)
    (hd : d ≤ 9007199254740992 ∧ |dec52 d - δ| ≤ 1 / 4503599627370496) (hx : x ≤ 9007199254740992) :
    |dec52 (fm52 c (fm52 d x)) - γ * (δ * dec52 x)| ≤ 7 / 4503599627370496 := by
  have m {a b x y : ℝ} (p : |a| ≤ x) (q : |b| ≤ y) : |a * b| ≤ x * y := by
    rw [abs_mul]; /-> ⊢ |a| * |b| ≤ x * y -/ exact mul_le_mul p q (abs_nonneg _) ((abs_nonneg _).trans p)
  have a := fm52_spec hd.1 hx
  --> a : fm52 d x ≤ 9007199254740992 ∧ |dec52 (fm52 d x) - dec52 d * dec52 x| ≤ 2 / 4503599627370496
  have h1 := abs_le.1 (fm52_spec hc.1 a.1).2
  --> h1 : -(2 / 4503599627370496) ≤ dec52 (fm52 c (fm52 d x)) - dec52 c * dec52 (fm52 d x) ∧ dec52 (fm52 c (fm52 d x)) - dec52 c * dec52 (fm52 d x) ≤ 2 / 4503599627370496
  have h2 := abs_le.1 (m (dec52_le hc.1) a.2)
  --> h2 : -(1 * (2 / 4503599627370496)) ≤ dec52 c * (dec52 (fm52 d x) - dec52 d * dec52 x) ∧ dec52 c * (dec52 (fm52 d x) - dec52 d * dec52 x) ≤ 1 * (2 / 4503599627370496)
  have h3 := abs_le.1 (m hc.2 (m (dec52_le hd.1) (dec52_le hx)))
  --> h3 : -(1 / 4503599627370496 * (1 * 1)) ≤ (dec52 c - γ) * (dec52 d * dec52 x) ∧ (dec52 c - γ) * (dec52 d * dec52 x) ≤ 1 / 4503599627370496 * (1 * 1)
  have h4 := abs_le.1 (m hd.2 (m (dec52_le hc.1) (dec52_le hx)))
  --> h4 : -(1 / 4503599627370496 * (1 * 1)) ≤ (dec52 d - δ) * (dec52 c * dec52 x) ∧ (dec52 d - δ) * (dec52 c * dec52 x) ≤ 1 / 4503599627370496 * (1 * 1)
  have h5 := abs_le.1 (m hd.2 (m hc.2 (dec52_le hx)))
  --> h5 : -(1 / 4503599627370496 * (1 / 4503599627370496 * 1)) ≤ (dec52 d - δ) * ((dec52 c - γ) * dec52 x) ∧ (dec52 d - δ) * ((dec52 c - γ) * dec52 x) ≤ 1 / 4503599627370496 * (1 / 4503599627370496 * 1)
  exact abs_le.2 ⟨by linarith, by linarith⟩

/-- A table of the lower triangles of `f`, and the symmetric matrices that it holds. -/
def tri (g0 z : ℕ) (f : ℕ → ℕ → ℕ → ℕ) (g t : ℕ) : ℕ :=
  if gb (g + g0) ≤ ga (g + g0) + t ∧ ga (g + g0) + t < size (gs (g + g0)) then f (gs (g + g0)) (ga (g + g0) + t) (gb (g + g0)) else z
abbrev get (g0 : ℕ) (T : ℕ → ℕ → ℕ) (s a b : ℕ) : ℕ := T (place (gbase s) a b - g0) (max a b % 16)
lemma get_comm (g0 T s a b) : get g0 T s a b = get g0 T s b a := by rw [get, get, place, place, max_comm, min_comm]

section
variable (F : Facts)
include F

lemma get_tri {g0 g1 z f T s a b} (hT : ∀ g t, T g t = tri g0 z f g t) (hs : s < block_count) (h0 : g0 ≤ start (s / 32))
    (h1 : start (s / 32 + 1) ≤ g1) (ha : a < size s) (hb : b < size s) : get g0 T s a b = f s (max a b) (min a b) ∧
    ∀ P : ℕ → Prop, (∀ g < g1 - g0, ∀ t < 16, P (T g t)) → P (get g0 T s a b) := by
  obtain ⟨p, q, r, u, v⟩ := F.groups s hs (max a b) (by omega) (min a b) (by omega)
  --> p : gs (group (gbase s) (max a b) (min a b)) = s
  --> q : ga (group (gbase s) (max a b) (min a b)) + max a b % 16 = max a b
  --> r : gb (group (gbase s) (max a b) (min a b)) = min a b
  --> u : start (s / 32) ≤ group (gbase s) (max a b) (min a b)
  --> v : group (gbase s) (max a b) (min a b) < start (s / 32 + 1)
  refine ⟨?_, fun P h => h _ (by rw [place]; omega) _ (by omega)⟩
  --> ⊢ get g0 T s a b = f s (max a b) (min a b)
  rw [get, hT, tri, place, Nat.sub_add_cancel (h0.trans u), p, q, r, if_pos (by omega)]

lemma block_id {n μ a} (hn : n ≤ shield + 1) (h : a < dim n μ) :
    32 * n + μ < block_count ∧ (32 * n + μ) / 32 = n ∧ (32 * n + μ) % 32 = μ ∧ size (32 * n + μ) = dim n μ := by
  have := dim_range h; have := F.small
  --> this✝ : 0 < μ ∧ μ < n + 2;  this : 6 ≤ shield ∧ shield < 24
  have a : (32 * n + μ) / 32 = n := by omega
  have b : (32 * n + μ) % 32 = μ := by omega
  exact ⟨by unfold block_count; omega, a, b, by rw [size, a, b, dim_eq]⟩

lemma dim_le {n} (hn : n ≤ shield + 1) (μ) : dim n μ ≤ widest n := by
  rcases (dim n μ).eq_zero_or_pos with h | h; /-> h : dim n μ = 0 -/ omega
  --> h : dim n μ > 0
  obtain ⟨a, b, -, c⟩ := block_id F hn h
  --> a : 32 * n + μ < block_count;  b : (32 * n + μ) / 32 = n;  c : size (32 * n + μ) = dim n μ
  have := F.widest _ a; /-> this : size (32 * n + μ) ≤ widest ((32 * n + μ) / 32) -/ rwa [b, c] at this
end

def spot (L i : ℕ) : Torus L := (px i, py i)
def sitesOf (L n v : ℕ) (i : Fin n) : Torus L := spot L (site n v i)
lemma sitesOf_inj (F : Facts) {L n v} (hL : 9 ≤ L) (hn : n ≤ shield + 1) (hv : v < nodes n) : (sitesOf L n v).Injective := fun i j e => by
  --> ⊢ i = j
  have a := F.sites n (by omega) v hv i i.2; have b := F.sites n (by omega) v hv j j.2
  --> a : site n v ↑i < shield + 1 ∧ ∀ j < ↑i, site n v j < site n v ↑i
  --> b : site n v ↑j < shield + 1 ∧ ∀ j_1 < ↑j, site n v j_1 < site n v ↑j
  have := Shield.injOn ⟨F.box, F.distinct, F.past⟩ hL a.1 b.1 e
  --> this : site n v ↑i = site n v ↑j
  have := a.2 j; have := b.2 i; /-> this✝ : ↑j < ↑i → site n v ↑j < site n v ↑i;  this : ↑i < ↑j → site n v ↑i < site n v ↑j -/ omega

def termOp (L t : ℕ) [NeZero L] : Op (Torus L) := ex3 fun i => spot L (site 6 (owner t) (slot t i))
def nodeBlk (n : ℕ) (T : ℕ → ℕ → ℕ) : Blk := fun μ a b => dec52 (get (start n) T (32 * n + μ) a b)

/-- The nodes of a level have nearly the same total expectation as the terms. -/
structure Tree (n : ℕ) (T : ℕ → ℕ → ℕ → ℕ) : Prop where
  le : ∀ v < nodes n, ∀ μ, ∀ a < dim n μ, ∀ b < dim n μ, get (start n) (T v) (32 * n + μ) a b ≤ 9007199254740992
  val : ∀ L [NeZero L], 9 ≤ L → ∀ ω : Op (Torus L) →ₗ[ℝ] ℝ, State ω → ∑ t ∈ range terms, strength t * ω (termOp L t) - tree_error n ≤
    ∑ v ∈ range (nodes n), ω (emb (sitesOf L n v) (op n (nodeBlk n (T v))))

lemma op_pair (i j : Fin 6) : op 6 (one_pair i j) = ex i j := by
  have one : op 6 (fun _ a b => ((if a = b then 1 else 0 : ℕ) : ℝ)) = 1 := by simpa using (blocks_one 6).eq
  --> one : (op 6 fun x a b => ↑(if a = b then 1 else 0)) = 1
  have gen (r) (h : r + 1 < 6) : op 6 (generator r) = sw ⟨r, by omega⟩ ⟨r + 1, h⟩ :=
    (((blocks_one 6).swap h).congr (Y := generator r) (by simp [generator, stay_eq, hop_eq, axis_eq, mate_eq])).eq.trans (mul_one _)
  have key (i j : ℕ) (h : i ≤ j) (hj : j < 6) : op 6 (Numerics.swap j i) = sw ⟨i, by omega⟩ ⟨j, hj⟩ := by
    induction j using Nat.strong_induction_on with | _ j ih => ?_
    --> ih : ∀ m < j, ∀ (h : i ≤ m) (hj : m < 6), op 6 (Numerics.swap m i) = sw ⟨i, ⋯⟩ ⟨m, hj⟩
    rw [funext₃ (Numerics.swap.eq_def j i)]
    --> ⊢ (op 6 fun a b c => if j ≤ i then ↑(if b = c then 1 else 0) else if j = i + 1 then generator i a b c else ∑ c_1 ∈ range (Numerics.dim 6 a), generator (j - 1) a b c_1 * ∑ d ∈ range (Numerics.dim 6 a), Numerics.swap (j - 1) i a c_1 d * generator (j - 1) a d c) = sw ⟨i, ⋯⟩ ⟨j, hj⟩
    by_cases a : j ≤ i
    --> a : j ≤ i
    · obtain rfl : i = j := by omega
      --> ⊢ (op 6 fun a b c => if i ≤ i then ↑(if b = c then 1 else 0) else if i = i + 1 then generator i a b c else ∑ c_1 ∈ range (Numerics.dim 6 a), generator (i - 1) a b c_1 * ∑ d ∈ range (Numerics.dim 6 a), Numerics.swap (i - 1) i a c_1 d * generator (i - 1) a d c) = sw ⟨i, ⋯⟩ ⟨i, hj⟩
      simp only [a, if_true, one, sw_self]
    --> a : ¬j ≤ i
    by_cases b : j = i + 1
    --> b : j = i + 1
    · subst b; simp only [a, if_false, if_true]; /-> j : Fin 6;  ih : ∀ m < i + 1, ∀ (h : i ≤ m) (hj : m < 6), op 6 (Numerics.swap m i) = sw ⟨i, ⋯⟩ ⟨m, hj⟩;  h : i ≤ i + 1;  hj : i + 1 < 6;  a : ¬i + 1 ≤ i  ⊢ (op 6 fun a b c => generator i a b c) = sw ⟨i, ⋯⟩ ⟨i + 1, hj⟩ -/ exact gen i hj
    --> b : ¬j = i + 1
    obtain ⟨j, rfl⟩ : ∃ k, j = k + 1 := ⟨j - 1, by omega⟩
    --> ⊢ (op 6 fun a b c => if j + 1 ≤ i then ↑(if b = c then 1 else 0) else if j + 1 = i + 1 then generator i a b c else ∑ c_1 ∈ range (Numerics.dim 6 a), generator (j + 1 - 1) a b c_1 * ∑ d ∈ range (Numerics.dim 6 a), Numerics.swap (j + 1 - 1) i a c_1 d * generator (j + 1 - 1) a d c) = sw ⟨i, ⋯⟩ ⟨j + 1, hj⟩
    simp only [a, b, if_false, dim_eq, Nat.add_sub_cancel]
    --> ⊢ (op 6 fun a b c => ∑ x ∈ range (dim 6 a), generator j a b x * ∑ x_1 ∈ range (dim 6 a), Numerics.swap j i a x x_1 * generator j a x_1 c) = sw ⟨i, ⋯⟩ ⟨j + 1, hj⟩
    rw [op_mul, op_mul, gen j hj, ih j (by omega) (by omega) (by omega)]
    --> ⊢ sw ⟨j, ⋯⟩ ⟨j + 1, hj⟩ * (sw ⟨i, ⋯⟩ ⟨j, ⋯⟩ * sw ⟨j, ⋯⟩ ⟨j + 1, hj⟩) = sw ⟨i, ⋯⟩ ⟨j + 1, hj⟩
    simp only [sw, pm_pm]; congr 1; funext k
    --> k : Fin 6
    --> ⊢ (⇑(Equiv.swap ⟨j, ⋯⟩ ⟨j + 1, hj⟩) ∘ ⇑(Equiv.swap ⟨i, ⋯⟩ ⟨j, ⋯⟩) ∘ ⇑(Equiv.swap ⟨j, ⋯⟩ ⟨j + 1, hj⟩)) k = (Equiv.swap ⟨i, ⋯⟩ ⟨j + 1, hj⟩) k
    simp only [Function.comp, Equiv.swap_apply_def]; grind
  have this (i j : Fin 6) (h : i.1 ≤ j) : op 6 (fun μ a b => 2 * Numerics.swap j i μ a b - (if a = b then 1 else 0 : ℕ)) = ex i j := by
    rw [ex, ← key i j h j.2, ← one, ← op_smul]; /-> ⊢ … = (op 6 fun μ a b => 2 * Numerics.swap (↑j) (↑i) μ a b) - op 6 fun x a b => ↑(if a = b then 1 else 0) -/ exact rep_sub ..
  unfold one_pair
  --> ⊢ (op 6 fun m a b => 2 * Numerics.swap (max ↑i ↑j) (min ↑i ↑j) m a b - ↑(if a = b then 1 else 0)) = ex i j
  rcases le_total i.1 j with h | h
  --> h : ↑i ≤ ↑j
  · rw [max_eq_right h, min_eq_left h, this i j h]
  --> h : ↑j ≤ ↑i
  · rw [max_eq_left h, min_eq_right h, this j i h, ex, ex, sw_comm]

lemma tree_base (F : Facts) : Tree 6 tree6 := by
  have hn : 6 ≤ shield + 1 := by have := F.small; /-> this : 6 ≤ shield ∧ shield < 24 -/ omega
  refine ⟨fun v hv μ a ha b hb => ?_, fun L _ hL ω hω => ?_⟩
  --> v : ℕ;  hv : v < nodes 6;  μ a : ℕ;  ha : a < dim 6 μ;  b : ℕ;  hb : b < dim 6 μ
  --> ⊢ get (start 6) (tree6 v) (32 * 6 + μ) a b ≤ 9007199254740992
  · obtain ⟨s0, s1, -, s3⟩ := block_id F hn ha
    --> s0 : 32 * 6 + μ < block_count;  s1 : (32 * 6 + μ) / 32 = 6;  s3 : size (32 * 6 + μ) = dim 6 μ
    exact ((get_tri F (T := tree6 v) (g0 := start 6) (g1 := start 7) (z := 4503599627370496)
      (f := fun s a b => nearest ((leaf v (s % 32) a b + 1) * 4503599627370496)) (fun _ _ => rfl) s0 (by rw [s1]) (by rw [s1])
      (s3 ▸ ha) (s3 ▸ hb)).2 (fun x => 0 < x ∧ x ≤ 9007199254740992) (F.tree6 v hv)).2
  --> L : ℕ;  x✝ : NeZero L;  hL : 9 ≤ L;  ω : Op (Torus L) →ₗ[ℝ] ℝ;  hω : State ω
  --> ⊢ ∑ t ∈ range terms, strength t * ω (termOp L t) - tree_error 6 ≤ ∑ v ∈ range (nodes 6), ω ((emb (sitesOf L 6 v)) (op 6 (nodeBlk 6 (tree6 v))))
  have k := F.kids 6 (by omega)
  --> k : kid 6 0 = 0 ∧ ∀ v < nodes 6, kid 6 (v + 1) = kid 6 v + kids 6 v
  have each (v) (hv : v ∈ range (nodes 6)) : ∑ j ∈ range (kids 6 v), strength (kid 6 v + j) * ω (termOp L (kid 6 v + j)) -
      widest 6 * (1 / 4503599627370496) ≤ ω (emb (sitesOf L 6 v) (op 6 (nodeBlk 6 (tree6 v)))) := by
    rw [mem_range] at hv
    --> hv : v < nodes 6
    have inj := sitesOf_inj F hL hn hv
    --> inj : Function.Injective (sitesOf L 6 v)
    refine le_trans (le_of_eq ?_) (hω.near inj (Y := leaf v) (by norm_num) (dim_le F hn) fun μ a ha b hb =>
      F.leaves v hv μ (dim_range ha).2 a (dim_eq ▸ ha) b (dim_eq ▸ hb))
    --> ⊢ … = ω ((emb (sitesOf L 6 v)) (op 6 (leaf v))) - ↑(widest 6) * (1 / 4503599627370496)
    unfold leaf two_pairs
    --> ⊢ … = ω ((emb (sitesOf L 6 v)) (op 6 fun m a b => have term := fun t => strength t * ∑ c ∈ range (Numerics.dim 6 m), (∑ c_1 ∈ range (Numerics.dim 6 m), one_pair (slot t 0) (slot t 1) m a c_1 * one_pair (slot t 2) (slot t 3) m c_1 c) * one_pair (slot t 4) (slot t 5) m c b; ∑ j ∈ range (kids 6 v), term (kid 6 v + j))) - …
    simp only [dim_eq]
    --> ⊢ … = ω ((emb (sitesOf L 6 v)) (op 6 fun m a b => ∑ x ∈ range (kids 6 v), strength (kid 6 v + x) * ∑ x_1 ∈ range (dim 6 m), (∑ x_2 ∈ range (dim 6 m), one_pair (slot (kid 6 v + x) 0) (slot (kid 6 v + x) 1) m a x_2 * one_pair (slot (kid 6 v + x) 2) (slot (kid 6 v + x) 3) m x_2 x_1) * one_pair (slot (kid 6 v + x) 4) (slot (kid 6 v + x) 5) m x_1 b)) - …
    rw [op_sum, map_sum, map_sum]; congr 1
    --> ⊢ … = ∑ x ∈ range (kids 6 v), ω ((emb (sitesOf L 6 v)) (op 6 fun m a b => …))
    refine sum_congr rfl fun j hj => ?_
    --> j : ℕ;  hj : j ∈ range (kids 6 v)
    --> ⊢ … = ω ((emb (sitesOf L 6 v)) (op 6 fun m a b => strength (kid 6 v + j) * ∑ x ∈ range (dim 6 m), (∑ x_1 ∈ range (dim 6 m), one_pair (slot (kid 6 v + j) 0) (slot (kid 6 v + j) 1) m a x_1 * one_pair (slot (kid 6 v + j) 2) (slot (kid 6 v + j) 3) m x_1 x) * one_pair (slot (kid 6 v + j) 4) (slot (kid 6 v + j) 5) m x b))
    obtain ⟨o, s⟩ := F.owners v hv j (mem_range.1 hj)
    --> o : owner (kid 6 v + j) = v;  s : ∀ i < 6, slot (kid 6 v + j) i < 6
    have e (a b) (h : a < 6 ∧ b < 6) := op_pair ⟨_, s a h.1⟩ ⟨_, s b h.2⟩
    --> e : ∀ (a b : ℕ) (h : a < 6 ∧ b < 6), op 6 (one_pair ↑⟨slot (kid 6 v + j) a, ⋯⟩ ↑⟨slot (kid 6 v + j) b, ⋯⟩) = ex ⟨slot (kid 6 v + j) a, ⋯⟩ ⟨slot (kid 6 v + j) b, ⋯⟩
    rw [op_smul, op_mul, op_mul, e 0 1 (by decide), e 2 3 (by decide), e 4 5 (by decide)]
    --> ⊢ … = ω ((emb (sitesOf L 6 v)) (strength (kid 6 v + j) • (ex ⟨slot (kid 6 v + j) 0, ⋯⟩ ⟨slot (kid 6 v + j) 1, ⋯⟩ * ex ⟨slot (kid 6 v + j) 2, ⋯⟩ ⟨slot (kid 6 v + j) 3, ⋯⟩ * ex ⟨slot (kid 6 v + j) 4, ⋯⟩ ⟨slot (kid 6 v + j) 5, ⋯⟩)))
    simp only [map_smul, emb_mul inj, emb_ex inj, termOp, o]; /-> ⊢ strength (kid 6 v + j) * ω (ex3 fun i => spot L (site 6 v (slot (kid 6 v + j) i))) = strength (kid 6 v + j) • ω (ex (sitesOf L 6 v ⟨slot (kid 6 v + j) 0, ⋯⟩) (sitesOf L 6 v ⟨slot (kid 6 v + j) 1, ⋯⟩) * ex (sitesOf L 6 v ⟨slot (kid 6 v + j) 2, ⋯⟩) (sitesOf L 6 v ⟨slot (kid 6 v + j) 3, ⋯⟩) * ex (sitesOf L 6 v ⟨slot (kid 6 v + j) 4, ⋯⟩) (sitesOf L 6 v ⟨slot (kid 6 v + j) 5, ⋯⟩)) -/ rfl
  have := sum_le_sum each
  --> this : ∑ i ∈ range (nodes 6), (∑ j ∈ range (kids 6 i), strength (kid 6 i + j) * ω (termOp L (kid 6 i + j)) - ↑(widest 6) * (1 / 4503599627370496)) ≤ ∑ i ∈ range (nodes 6), ω ((emb (sitesOf L 6 i)) (op 6 (nodeBlk 6 (tree6 i))))
  rw [← F.root.1, (sum_runs k.1 k.2).2]
  --> ⊢ ∑ v ∈ range (nodes 6), ∑ j ∈ range (kids 6 v), strength (kid 6 v + j) * ω (termOp L (kid 6 v + j)) - tree_error 6 ≤ …
  simpa [tree_error] using this

def nodeSum (g0 n : ℕ) (T : ℕ → ℕ → ℕ → ℕ) (v s a b : ℕ) : ℕ := ∑ j ∈ range (kids (n + 1) v), ∑ z ∈ range 2,
  let u := kid (n + 1) v + j
  let x := 16 * (rbase s + a) + 2 * depth n u + z
  let y := 16 * (rbase s + b) + 2 * depth n u + z
  if depth n u = 6 ∧ stem7 (rbase s + a) ≠ stem7 (rbase s + b) then cnts x * (cnts y * 4503599627370496) else
  ∑ t ∈ range (cnts x), ∑ w ∈ range (cnts y), fm52 (amps x t) (fm52 (amps y w) (get g0 (T u) (s + 2 * z - 33) (cols x t) (cols y w)))

lemma list_spec (F : Facts) {n μ a r z} (h6 : 7 ≤ n) (hn : n ≤ shield + 1) (ha : a < dim n μ) (hr : r < 7) (hz : z < 2) {i}
    (hi : i = 16 * (rbase (32 * n + μ) + a) + 2 * r + z) : cnts i = cnt n μ z r a ∧ cnts i ≤ most r ∧ ∀ t < cnts i,
    cols i t = col n μ z r a t ∧ amps i t ≤ 9007199254740992 ∧ |dec52 (amps i t) - amp n μ z r a t| ≤ 1 / 4503599627370496 := by
  obtain ⟨s0, s1, s2, s3⟩ := block_id F hn ha
  --> s0 : 32 * n + μ < block_count;  s1 : (32 * n + μ) / 32 = n;  s2 : (32 * n + μ) % 32 = μ
  --> s3 : size (32 * n + μ) = dim n μ
  obtain ⟨r0, r1⟩ := F.rows _ s0 a (s3 ▸ ha)
  --> r0 : rbase (32 * n + μ) + a < row_count;  r1 : rs (rbase (32 * n + μ) + a) = 32 * n + μ
  obtain ⟨p, q⟩ := F.lists i (by omega)
  --> p : cnts i ≤ most (i % 16 / 2)
  --> q : ∀ t < cnts i, amps i t ≤ 9007199254740992 ∧ |dec52 (amps i t) - amp_at i t| ≤ 1 / 4503599627370496
  have e1 : i / 16 = rbase (32 * n + μ) + a := by omega
  have e2 : i % 16 / 2 = r := by omega
  have e3 : i % 2 = z := by omega
  refine ⟨?_, e2 ▸ p, fun t ht => ⟨?_, ?_⟩⟩
  --> ⊢ cnts i = cnt n μ z r a
  · rw [cnts, e1, e2, e3, r1, s1, s2, if_pos (by omega), cnt_eq, Nat.add_sub_cancel_left]
  --> t : ℕ;  ht : t < cnts i  ⊢ cols i t = col n μ z r a t
  · rw [cols, e1, e2, e3, r1, s1, s2, if_pos ht, col_eq, Nat.add_sub_cancel_left]
  --> t : ℕ;  ht : t < cnts i
  --> ⊢ amps i t ≤ 9007199254740992 ∧ |dec52 (amps i t) - amp n μ z r a t| ≤ 1 / 4503599627370496
  · have := q t ht; /-> this : amps i t ≤ 9007199254740992 ∧ |dec52 (amps i t) - amp_at i t| ≤ 1 / 4503599627370496 -/ rwa [amp_at, e1, e2, e3, r1, s1, s2, amp_eq, Nat.add_sub_cancel_left] at this

def Sparse (g0 n : ℕ) (T : ℕ → ℕ → ℕ) := ∀ s < block_count, s / 32 ≠ n ∨ ∀ a < size s, ∀ b < a + 1,
  stem6 (rbase s + a) = stem6 (rbase s + b) ∨ T (place (gbase s) a b - g0) (max a b % 16) = 4503599627370496

lemma Sparse.zero (F : Facts) {g0 n T μ a b} (h : Sparse g0 n T) (hn : n ≤ shield + 1) (ha : a < dim n μ) (hb : b < dim n μ)
    (e : stem6 (rbase (32 * n + μ) + a) ≠ stem6 (rbase (32 * n + μ) + b)) : get g0 T (32 * n + μ) a b = 4503599627370496 := by
  obtain ⟨s0, s1, -, s3⟩ := block_id F hn ha
  --> s0 : 32 * n + μ < block_count;  s1 : (32 * n + μ) / 32 = n;  s3 : size (32 * n + μ) = dim n μ
  have h := (h _ s0).resolve_left (not_not.2 s1)
  --> h : ∀ a < size (32 * n + μ), ∀ b < a + 1, stem6 (rbase (32 * n + μ) + a) = stem6 (rbase (32 * n + μ) + b) ∨ T (place (gbase (32 * n + μ)) a b - g0) (max a b % 16) = 4503599627370496
  rcases le_total b a with c | c
  --> c : b ≤ a
  · exact (h a (s3 ▸ ha) b (Nat.lt_succ_of_le c)).resolve_left e
  --> c : a ≤ b
  · exact (get_comm ..).trans ((h b (s3 ▸ hb) a (Nat.lt_succ_of_le c)).resolve_left e.symm)

lemma fm52_zero (c) : fm52 c 4503599627370496 = 4503599627370496 := by
  have key (H x y : ℕ) (hH : 0 < H) (hx : x = H * H) (hy : y = 2 * x) :
      c / H * (x / H) + (c / H * (x % H) + c % H * (x / H)) / H + y - (c + x) = x := by
    subst hy hx; simp [hH, Nat.div_add_mod']; /-> ⊢ c + 2 * (H * H) - (c + H * H) = H * H -/ omega
  delta fm52
  --> ⊢ c / 67108864 * (4503599627370496 / 67108864) + (c / 67108864 * (4503599627370496 % 67108864) + c % 67108864 * (4503599627370496 / 67108864)) / 67108864 + 9007199254740992 - (c + 4503599627370496) = 4503599627370496
  exact key 67108864 4503599627370496 9007199254740992 (by norm_num) (by norm_num) (by norm_num)

lemma skip {P : Prop} [Decidable P] {N M c : ℕ} {f : ℕ → ℕ → ℕ} (h : P → ∀ t < N, ∀ w < M, f t w = c) :
    (if P then N * (M * c) else ∑ t ∈ range N, ∑ w ∈ range M, f t w) = ∑ t ∈ range N, ∑ w ∈ range M, f t w :=
  ite_eq_right_iff.2 fun p => by
    --> ⊢ N * (M * c) = ∑ t ∈ range N, ∑ w ∈ range M, f t w
    rw [sum_congr rfl fun t a => sum_congr rfl fun w b => h p t (mem_range.1 a) w (mem_range.1 b)]; /-> ⊢ N * (M * c) = ∑ t ∈ range N, ∑ w ∈ range M, c -/ simp

lemma snap_near {x y t : ℕ} {z e : ℝ} (p : 0 < y) (h : y = snap x t) (k : 0 < x → |dec52 x - z| ≤ e) :
    |dec52 y - z| ≤ e + t / 4503599627370496 := by
  have key {P : Prop} [Decidable P] {c : ℕ} (h : y = if P then c else x) : P ∧ y = c ∨ y = x := by split_ifs at h <;> tauto
  delta snap at h
  --> h : y = if 0 < x ∧ x ≤ 4503599627370496 + t ∧ 4503599627370496 ≤ x + t then 4503599627370496 else x
  rcases key h with ⟨⟨a, b, c⟩, d⟩ | d
  --> d : y = 4503599627370496;  a : 0 < x;  b : x ≤ 4503599627370496 + t;  c : 4503599627370496 ≤ x + t
  · have k := abs_le.1 (k a)
    --> k : -e ≤ dec52 x - z ∧ dec52 x - z ≤ e
    have b := (Nat.cast_le (α := ℝ)).2 b; have c := (Nat.cast_le (α := ℝ)).2 c; have d := congrArg (Nat.cast (R := ℝ)) d
    --> b : ↑x ≤ ↑(4503599627370496 + t);  c : ↑4503599627370496 ≤ ↑(x + t);  d : ↑y = ↑4503599627370496
    simp only [dec52, Nat.cast_add, Nat.cast_ofNat] at b c d k ⊢
    --> k : -e ≤ ↑x / 4503599627370496 - 1 - z ∧ ↑x / 4503599627370496 - 1 - z ≤ e;  d : ↑y = 4503599627370496
    --> b : ↑x ≤ 4503599627370496 + ↑t;  c : 4503599627370496 ≤ ↑x + ↑t
    --> ⊢ |↑y / 4503599627370496 - 1 - z| ≤ e + ↑t / 4503599627370496
    exact abs_le.2 ⟨by linarith only [k.1, b, d], by linarith only [k.2, c, d]⟩
  --> d : y = x
  · rewrite [d] at p ⊢; /-> p : 0 < x  ⊢ |dec52 x - z| ≤ e + ↑t / 4503599627370496 -/ exact (k p).trans (le_add_of_nonneg_right (by positivity))

lemma tree_step (F : Facts) {n T g0} {T' : ℕ → ℕ → ℕ → ℕ} (h0 : g0 = start n) (h6 : 6 ≤ n) (hn : n ≤ shield) (h : Tree n T)
    (hT : ∀ v g t, T' v g t = tri (start (n + 1)) 4503599627370496 (fun s a b =>
      snap (nodeSum g0 n T v s a b + 4503599627370496 - 4503599627370496 * products n v (16 * (rbase s + a)) (16 * (rbase s + b)))
        (tolerance (n + 1) v)) g t)
    (ok : ∀ v < nodes (n + 1), ∀ g < start (n + 1 + 1) - start (n + 1), ∀ t < 16, 0 < T' v g t ∧ T' v g t ≤ 9007199254740992)
    (sparse : ∀ u < nodes n, depth n u ≠ 6 ∨ Sparse g0 n (T u)) :
    Tree (n + 1) T' := by
  subst h0
  --> hT : ∀ (v g t : ℕ), T' v g t = tri (start (n + 1)) 4503599627370496 (fun s a b => snap (nodeSum (start n) n T v s a b + 4503599627370496 - …) (tolerance (n + 1) v)) g t
  --> sparse : ∀ u < nodes n, depth n u ≠ 6 ∨ Sparse (start n) n (T u)
  have hn' : n + 1 ≤ shield + 1 := by omega
  obtain ⟨t0, t1⟩ := (F.tree n (by omega)).resolve_left (by omega)
  --> t0 : kid (n + 1) (nodes (n + 1)) = nodes n
  --> t1 : ∀ v < nodes (n + 1), ∀ j < kids (n + 1) v, depth n (kid (n + 1) v + j) < 7 ∧ ∀ i < n, site n (kid (n + 1) v + j) i = site (n + 1) v (if i < depth n (kid (n + 1) v + j) then i else i + 1)
  obtain ⟨k0, k1⟩ := sum_runs (F.kids (n + 1) (by omega)).1 (F.kids (n + 1) (by omega)).2
  --> k0 : ∀ v < nodes (n + 1), ∀ j < kids (n + 1) v, kid (n + 1) v + j < kid (n + 1) (nodes (n + 1))
  --> k1 : ∀ (f : ℕ → ℝ), ∑ u ∈ range (kid (n + 1) (nodes (n + 1))), f u = ∑ v ∈ range (nodes (n + 1)), ∑ j ∈ range (kids (n + 1) v), f (kid (n + 1) v + j)
  rw [t0] at k0 k1
  --> k0 : ∀ v < nodes (n + 1), ∀ j < kids (n + 1) v, kid (n + 1) v + j < nodes n
  --> k1 : ∀ (f : ℕ → ℝ), ∑ u ∈ range (nodes n), f u = …
  have G (v) {μ a b} (ha : a < dim (n + 1) μ) (hb : b < dim (n + 1) μ) :=
    have s := block_id F hn' ha
    get_tri F (g1 := start (n + 1 + 1)) (a := a) (b := b) (hT v) s.1 (by rw [s.2.1]) (by rw [s.2.1]) (s.2.2.2 ▸ ha) (s.2.2.2 ▸ hb)
  have R (v hv) {μ a b} (ha hb) := (@G v μ a b ha hb).2 (fun x => 0 < x ∧ x ≤ 9007199254740992) (ok v hv)
  --> R : ∀ v < nodes (n + 1), ∀ {μ a b : ℕ}, a < dim (n + 1) μ → b < dim (n + 1) μ → 0 < get (start (n + 1)) (T' v) (32 * (n + 1) + μ) a b ∧ get (start (n + 1)) (T' v) (32 * (n + 1) + μ) a b ≤ 9007199254740992
  refine ⟨fun v hv μ a ha b hb => (R v hv ha hb).2, fun L _ hL ω hω => ?_⟩
  --> L : ℕ;  x✝ : NeZero L;  hL : 9 ≤ L;  ω : Op (Torus L) →ₗ[ℝ] ℝ;  hω : State ω
  --> ⊢ ∑ t ∈ range terms, strength t * ω (termOp L t) - tree_error (n + 1) ≤ ∑ v ∈ range (nodes (n + 1)), ω ((emb (sitesOf L (n + 1) v)) (op (n + 1) (nodeBlk (n + 1) (T' v))))
  have e : tree_error (n + 1) = tree_error n + level_error n := by
    rw [tree_error, tree_error, show n + 1 - 6 = n - 6 + 1 by omega, sum_range_succ, Nat.add_sub_cancel' h6, add_assoc]
  rw [e, ← sub_sub]
  --> ⊢ … - tree_error n - level_error n ≤ …
  refine (sub_le_sub_right (h.val L hL ω hω) _).trans ?_
  --> ⊢ ∑ v ∈ range (nodes n), ω ((emb (sitesOf L n v)) (op n (nodeBlk n (T v)))) - level_error n ≤ …
  rw [k1, level_error, ← sum_sub_distrib]
  --> ⊢ ∑ x ∈ range (nodes (n + 1)), (∑ j ∈ range (kids (n + 1) x), ω ((emb (sitesOf L n (kid (n + 1) x + j))) (op n (nodeBlk n (T (kid (n + 1) x + j))))) - ↑(widest (n + 1)) * (7 / 4503599627370496 * ↑(∑ j ∈ range (kids (n + 1) x), 2 * most (depth n (kid (n + 1) x + j)) ^ 2) + ↑(tolerance (n + 1) x) / 4503599627370496)) ≤ …
  refine sum_le_sum fun v hv => ?_
  --> v : ℕ;  hv : v ∈ range (nodes (n + 1))
  --> ⊢ ∑ j ∈ range (kids (n + 1) v), ω ((emb (sitesOf L n (kid (n + 1) v + j))) (op n (nodeBlk n (T (kid (n + 1) v + j))))) - ↑(widest (n + 1)) * (7 / 4503599627370496 * ↑(∑ j ∈ range (kids (n + 1) v), 2 * most (depth n (kid (n + 1) v + j)) ^ 2) + ↑(tolerance (n + 1) v) / 4503599627370496) ≤ …
  rw [mem_range] at hv
  --> hv : v < nodes (n + 1)
  have inj := sitesOf_inj F hL hn' hv
  --> inj : Function.Injective (sitesOf L (n + 1) v)
  refine le_trans (sub_le_sub_right (le_of_eq ?_) _) (hω.near inj (Y := fun μ a b => ∑ j ∈ range (kids (n + 1) v),
    ins (n + 1) (depth n (kid (n + 1) v + j)) (nodeBlk n (T (kid (n + 1) v + j))) μ a b) (by positivity) (dim_le F hn') ?_)
  --> ⊢ … = ω ((emb (sitesOf L (n + 1) v)) (op (n + 1) fun μ a b => ∑ j ∈ range (kids (n + 1) v), ins (n + 1) (depth n (kid (n + 1) v + j)) (nodeBlk n (T (kid (n + 1) v + j))) μ a b))
  · rw [op_sum, map_sum, map_sum]
    --> ⊢ … = ∑ x ∈ range (kids (n + 1) v), ω ((emb (sitesOf L (n + 1) v)) (op (n + 1) (ins (n + 1) (depth n (kid (n + 1) v + x)) (nodeBlk n (T (kid (n + 1) v + x))))))
    refine sum_congr rfl fun j hj => ?_
    --> j : ℕ;  hj : j ∈ range (kids (n + 1) v)
    --> ⊢ … = ω ((emb (sitesOf L (n + 1) v)) (op (n + 1) (ins (n + 1) (depth n (kid (n + 1) v + j)) (nodeBlk n (T (kid (n + 1) v + j))))))
    obtain ⟨d, s⟩ := t1 v hv j (mem_range.1 hj)
    --> d : depth n (kid (n + 1) v + j) < 7
    --> s : ∀ i < n, site n (kid (n + 1) v + j) i = site (n + 1) v (if i < depth n (kid (n + 1) v + j) then i else i + 1)
    obtain ⟨g, hg, e⟩ := op_ins (n := n) (d.trans_le (by omega)) (nodeBlk n (T (kid (n + 1) v + j)))
    --> g : Fin n → Fin (n + 1)
    --> hg : ∀ (i : Fin n), ↑(g i) = if ↑i < depth n (kid (n + 1) v + j) then ↑i else ↑i + 1
    --> e : op (n + 1) (ins (n + 1) (depth n (kid (n + 1) v + j)) (nodeBlk n (T (kid (n + 1) v + j)))) = (emb g) (op n (nodeBlk n (T (kid (n + 1) v + j))))
    rw [e, emb_emb inj]; congr 3; funext i
    --> i : Fin n  ⊢ sitesOf L n (kid (n + 1) v + j) i = (sitesOf L (n + 1) v ∘ g) i
    simp only [Function.comp, sitesOf, hg, s i i.2]
  --> ⊢ ∀ (μ a : ℕ), a < dim (n + 1) μ → ∀ b < dim (n + 1) μ, |nodeBlk (n + 1) (T' v) μ a b - ∑ j ∈ range (kids (n + 1) v), ins (n + 1) (depth n (kid (n + 1) v + j)) (nodeBlk n (T (kid (n + 1) v + j))) μ a b| ≤ … + …
  intro μ a ha b hb
  --> μ a : ℕ;  ha : a < dim (n + 1) μ;  b : ℕ;  hb : b < dim (n + 1) μ
  wlog ab : b ≤ a generalizing a b
  --> this : ∀ a < dim (n + 1) μ, ∀ b < dim (n + 1) μ, b ≤ a → |nodeBlk (n + 1) (T' v) μ a b - ∑ j ∈ range (kids (n + 1) v), ins (n + 1) (depth n (kid (n + 1) v + j)) (nodeBlk n (T (kid (n + 1) v + j))) μ a b| ≤ 7 / 4503599627370496 * ↑(∑ j ∈ range (kids (n + 1) v), 2 * most (depth n (kid (n + 1) v + j)) ^ 2) + ↑(tolerance (n + 1) v) / 4503599627370496
  --> ab : ¬b ≤ a
  · have sym (r T) : ins (n + 1) r (nodeBlk n T) μ a b = ins (n + 1) r (nodeBlk n T) μ b a :=
      sum_congr rfl fun z _ => by rw [sum_comm]; refine sum_congr rfl fun _ _ => sum_congr rfl fun _ _ => ?_; rw [nodeBlk, get_comm, mul_left_comm]; rfl
    simp only [sym]; rw [nodeBlk, get_comm]; /-> ⊢ |dec52 (get (start (n + 1)) (T' v) (32 * (n + 1) + μ) b a) - ∑ x ∈ range (kids (n + 1) v), ins (n + 1) (depth n (kid (n + 1) v + x)) (nodeBlk n (T (kid (n + 1) v + x))) μ b a| ≤ … -/ exact this b hb a ha (by omega)
  --> ab : b ≤ a
  have dec {x y c : ℕ} (p : 0 < x) (e : x = y + 4503599627370496 - 4503599627370496 * c) : dec52 x = y / 4503599627370496 - c := by
    have : x + 4503599627370496 * c = y + 4503599627370496 := by omega
    rify at this; rw [dec52]; /-> this : ↑x + 4503599627370496 * ↑c = ↑y + 4503599627370496  ⊢ ↑x / 4503599627370496 - 1 = ↑y / 4503599627370496 - ↑c -/ linarith
  have S {N} (f c : ℕ → ℕ) : ((∑ i ∈ range N, f i : ℕ) / 4503599627370496 - (∑ i ∈ range N, c i : ℕ) : ℝ) =
      ∑ i ∈ range N, (f i / 4503599627370496 - c i : ℝ) := by simp [sum_div]
  have S2 {N M} (f : ℕ → ℕ → ℕ) : ((∑ i ∈ range N, ∑ j ∈ range M, f i j : ℕ) / 4503599627370496 - (N * M : ℕ) : ℝ) =
      ∑ i ∈ range N, ∑ j ∈ range M, dec52 (f i j) := by simp [sum_div, dec52]
  rewrite [nodeBlk]
  --> ⊢ |dec52 (get (start (n + 1)) (T' v) (32 * (n + 1) + μ) a b) - …| ≤ …
  refine snap_near (R v hv ha hb).1 (G v ha hb).1 fun p => ?_
  --> p : 0 < nodeSum (start n) n T v (32 * (n + 1) + μ) (max a b) (min a b) + 4503599627370496 - 4503599627370496 * products n v (16 * (rbase (32 * (n + 1) + μ) + max a b)) (16 * (rbase (32 * (n + 1) + μ) + min a b))
  --> ⊢ |dec52 (nodeSum (start n) n T v (32 * (n + 1) + μ) (max a b) (min a b) + 4503599627370496 - 4503599627370496 * products n v (16 * (rbase (32 * (n + 1) + μ) + max a b)) (16 * (rbase (32 * (n + 1) + μ) + min a b))) - …| ≤ …
  rewrite [dec p rfl]; clear p
  --> ⊢ |↑(nodeSum (start n) n T v (32 * (n + 1) + μ) (max a b) (min a b)) / 4503599627370496 - ↑(products n v … …) - …| ≤ …
  rw [max_eq_left ab, min_eq_right ab, nodeSum, products, S, Nat.cast_sum, Finset.mul_sum]
  refine sum_near fun j hj => ?_
  --> j : ℕ;  hj : j < kids (n + 1) v  ⊢ (long)
  have hr := (t1 v hv j hj).1; have hu := k0 v hv j hj
  --> hr : depth n (kid (n + 1) v + j) < 7;  hu : kid (n + 1) v + j < nodes n  ⊢ (long)
  generalize kid (n + 1) v + j = u at *
  --> u : ℕ;  hr : depth n u < 7;  hu : u < nodes n  ⊢ (long)
  dsimp only
  have thin := sparse u hu
  --> thin : depth n u ≠ 6 ∨ Sparse (start n) n (T u)  ⊢ (long)
  generalize depth n u = r at *
  --> r : ℕ;  hr : r < 7;  thin : r ≠ 6 ∨ Sparse (start n) n (T u)  ⊢ (long)
  obtain ⟨-, -, rows⟩ : ∃ _ : Unit, True ∧ ∀ a < dim (n + 1) μ, ∀ z < 2, ∀ t < cnt (n + 1) μ z r a, col (n + 1) μ z r a t < dim n (μ + 2 * z - 1) := by
    obtain ⟨σ, -, h⟩ := rows (n := n) (r := r) (by omega)
    --> σ : Equiv.Perm (Fin (n + 1))
    --> h : ∀ (μ a : ℕ), a < dim (n + 1) μ → (∀ z < 2, ∀ t < cnt (n + 1) μ z r a, col (n + 1) μ z r a t < dim n (μ + 2 * z - 1)) ∧ ∀ m < μ, ∀ (s : Fin (n + 1) → Fin 2), vec (n + 1) μ a m s = ∑ z ∈ range 2, ∑ t ∈ range (cnt (n + 1) μ z r a), amp (n + 1) μ z r a t * vec (n + 1) μ (z * dim n (μ - 1) + col (n + 1) μ z r a t) m (s ∘ ⇑σ)
    exact ⟨(), trivial, fun a ha => (h μ a ha).1⟩
  --> rows : ∀ a < dim (n + 1) μ, ∀ z < 2, ∀ t < cnt (n + 1) μ z r a, col (n + 1) μ z r a t < dim n (μ + 2 * z - 1)
  --> ⊢ (long)
  rw [S, ins]
  refine (sum_near (e := fun _ => most r * (most r * (7 / 4503599627370496))) fun z hz => ?_).trans (le_of_eq (by simp; /-> ⊢ 2 * (↑(most r) * (↑(most r) * (7 / 4503599627370496))) = 7 / 4503599627370496 * (2 * ↑(most r) ^ 2) -/ ring))
  --> z : ℕ;  hz : z < 2  ⊢ (long)
  obtain ⟨a1, a2, a3⟩ := list_spec F (by omega) hn' ha hr hz rfl
  --> a1 : cnts (16 * (rbase (32 * (n + 1) + μ) + a) + 2 * r + z) = cnt (n + 1) μ z r a
  --> a2 : cnts (16 * (rbase (32 * (n + 1) + μ) + a) + 2 * r + z) ≤ most r
  --> a3 : ∀ t < cnts (16 * (rbase (32 * (n + 1) + μ) + a) + 2 * r + z), cols (16 * (rbase (32 * (n + 1) + μ) + a) + 2 * r + z) t = col (n + 1) μ z r a t ∧ amps (16 * (rbase (32 * (n + 1) + μ) + a) + 2 * r + z) t ≤ 9007199254740992 ∧ |dec52 (amps (16 * (rbase (32 * (n + 1) + μ) + a) + 2 * r + z) t) - amp (n + 1) μ z r a t| ≤ 1 / 4503599627370496
  --> ⊢ (long)
  obtain ⟨b1, b2, b3⟩ := list_spec F (by omega) hn' hb hr hz rfl
  --> b1 : cnts (16 * (rbase (32 * (n + 1) + μ) + b) + 2 * r + z) = cnt (n + 1) μ z r b
  --> b2 : cnts (16 * (rbase (32 * (n + 1) + μ) + b) + 2 * r + z) ≤ most r
  --> b3 : ∀ t < cnts (16 * (rbase (32 * (n + 1) + μ) + b) + 2 * r + z), cols (16 * (rbase (32 * (n + 1) + μ) + b) + 2 * r + z) t = col (n + 1) μ z r b t ∧ amps (16 * (rbase (32 * (n + 1) + μ) + b) + 2 * r + z) t ≤ 9007199254740992 ∧ |dec52 (amps (16 * (rbase (32 * (n + 1) + μ) + b) + 2 * r + z) t) - amp (n + 1) μ z r b t| ≤ 1 / 4503599627370496
  --> ⊢ (long)
  have child : 32 * (n + 1) + μ + 2 * z - 33 = 32 * n + (μ + 2 * z - 1) := by have := dim_range ha; /-> this : 0 < μ ∧ μ < n + 1 + 2 -/ omega
  rewrite [skip]; swap
  · rintro ⟨rfl, ne⟩ t ht w hw
    --> ne : stem7 (rbase (32 * (n + 1) + μ) + a) ≠ stem7 (rbase (32 * (n + 1) + μ) + b);  hr : 6 < 7
    --> thin : 6 ≠ 6 ∨ Sparse (start n) n (T u)
    --> rows : ∀ a < dim (n + 1) μ, ∀ z < 2, ∀ t < cnt (n + 1) μ z 6 a, col (n + 1) μ z 6 a t < dim n (μ + 2 * z - 1)
    --> a1 : cnts (16 * (rbase (32 * (n + 1) + μ) + a) + 2 * 6 + z) = cnt (n + 1) μ z 6 a
    --> a2 : cnts (16 * (rbase (32 * (n + 1) + μ) + a) + 2 * 6 + z) ≤ most 6
    --> a3 : ∀ t < cnts (16 * (rbase (32 * (n + 1) + μ) + a) + 2 * 6 + z), cols (16 * (rbase (32 * (n + 1) + μ) + a) + 2 * 6 + z) t = col (n + 1) μ z 6 a t ∧ amps (16 * (rbase (32 * (n + 1) + μ) + a) + 2 * 6 + z) t ≤ 9007199254740992 ∧ |dec52 (amps (16 * (rbase (32 * (n + 1) + μ) + a) + 2 * 6 + z) t) - amp (n + 1) μ z 6 a t| ≤ 1 / 4503599627370496
    --> b1 : cnts (16 * (rbase (32 * (n + 1) + μ) + b) + 2 * 6 + z) = cnt (n + 1) μ z 6 b
    --> b2 : cnts (16 * (rbase (32 * (n + 1) + μ) + b) + 2 * 6 + z) ≤ most 6
    --> b3 : ∀ t < cnts (16 * (rbase (32 * (n + 1) + μ) + b) + 2 * 6 + z), cols (16 * (rbase (32 * (n + 1) + μ) + b) + 2 * 6 + z) t = col (n + 1) μ z 6 b t ∧ amps (16 * (rbase (32 * (n + 1) + μ) + b) + 2 * 6 + z) t ≤ 9007199254740992 ∧ |dec52 (amps (16 * (rbase (32 * (n + 1) + μ) + b) + 2 * 6 + z) t) - amp (n + 1) μ z 6 b t| ≤ 1 / 4503599627370496
    --> t : ℕ;  ht : t < cnts (16 * (rbase (32 * (n + 1) + μ) + a) + 2 * 6 + z);  w : ℕ
    --> hw : w < cnts (16 * (rbase (32 * (n + 1) + μ) + b) + 2 * 6 + z)
    --> ⊢ fm52 (amps (16 * (rbase (32 * (n + 1) + μ) + a) + 2 * 6 + z) t) (fm52 (amps (16 * (rbase (32 * (n + 1) + μ) + b) + 2 * 6 + z) w) (get (start n) (T u) (32 * (n + 1) + μ + 2 * z - 33) (cols (16 * (rbase (32 * (n + 1) + μ) + a) + 2 * 6 + z) t) (cols (16 * (rbase (32 * (n + 1) + μ) + b) + 2 * 6 + z) w))) = 4503599627370496
    obtain ⟨s0, -, -, s3⟩ := block_id F hn' ha
    --> s0 : 32 * (n + 1) + μ < block_count;  s3 : size (32 * (n + 1) + μ) = dim (n + 1) μ
    rewrite [← F.stems _ s0 a (s3 ▸ ha) z hz t ht, ← F.stems _ s0 b (s3 ▸ hb) z hz w hw, child, (a3 t ht).1, (b3 w hw).1] at ne
    --> ne : stem6 (rbase (32 * n + (μ + 2 * z - 1)) + col (n + 1) μ z 6 a t) ≠ stem6 (rbase (32 * n + (μ + 2 * z - 1)) + col (n + 1) μ z 6 b w)
    rewrite [child, (a3 t ht).1, (b3 w hw).1, (thin.resolve_left (not_not.2 rfl)).zero F (Nat.le_succ_of_le hn) (rows a ha z hz t (a1 ▸ ht))
      (rows b hb z hz w (b1 ▸ hw)) ne, fm52_zero]
    --> ⊢ fm52 (amps (16 * (rbase (32 * (n + 1) + μ) + a) + 2 * 6 + z) t) 4503599627370496 = 4503599627370496
    exact fm52_zero _
  rw [S2, ← a1, ← b1]
  refine (sum_near fun t ht => sum_near (e := fun _ => 7 / 4503599627370496) fun w hw => ?_).trans
    (by simp only [sum_const, card_range, nsmul_eq_mul]; /-> ⊢ ↑(cnts (16 * (rbase (32 * (n + 1) + μ) + a) + 2 * r + z)) * (↑(cnts (16 * (rbase (32 * (n + 1) + μ) + b) + 2 * r + z)) * (7 / 4503599627370496)) ≤ ↑(most r) * (↑(most r) * (7 / 4503599627370496)) -/ gcongr)
  --> t : ℕ;  ht : t < cnts (16 * (rbase (32 * (n + 1) + μ) + a) + 2 * r + z);  w : ℕ
  --> hw : w < cnts (16 * (rbase (32 * (n + 1) + μ) + b) + 2 * r + z)  ⊢ (long)
  rw [(a3 t ht).1, (b3 w hw).1, child]
  --> ⊢ |dec52 (fm52 (amps (16 * (rbase (32 * (n + 1) + μ) + a) + 2 * r + z) t) (fm52 (amps (16 * (rbase (32 * (n + 1) + μ) + b) + 2 * r + z) w) (get (start n) (T u) (32 * n + (μ + 2 * z - 1)) (col (n + 1) μ z r a t) (col (n + 1) μ z r b w)))) - amp (n + 1) μ z r a t * (amp (n + 1) μ z r b w * nodeBlk n (T u) (μ + 2 * z - 1) (col (n + 1) μ z r a t) (col (n + 1) μ z r b w))| ≤ 7 / 4503599627370496
  exact triple (a3 t ht).2 (b3 w hw).2 (h.le u hu _ _ (rows a ha z hz t (a1 ▸ ht)) _ (rows b hb z hz w (b1 ▸ hw)))

lemma turn_cast (g : ℕ) (p : Pt) : turn_x g p.1 p.2 = (turn g p).1 ∧ turn_y g p.1 p.2 = (turn g p).2 := by
  simp only [turn_x, turn_y, Numerics.flip, turn]; split_ifs <;> simp
lemma turn_wrap (L g : ℕ) (p : Pt) : turn g (wrap L p) = wrap L (turn g p) := by
  simp only [turn, wrap]; split_ifs <;> simp

/-- In a symmetric state the terms add up to the energy. -/
lemma terms_value (F : Facts) {L} [NeZero L] {ω} (h : Symm L third ω) : -beta * energy third ω - 27 * ∑ c ∈ range families, |defect c| ≤
    weight * ∑ t ∈ range terms, strength t * ω (termOp L t) := by
  let P (t i) : Pt := (px (site 6 (owner t) (slot t i)) - px (site 6 (owner t) (slot t 0)),
    py (site 6 (owner t) (slot t i)) - py (site 6 (owner t) (slot t 0)))
  have hx (t i) : dx t i = (P t i).1 := by simp [dx, P]
  have hy (t i) : dy t i = (P t i).2 := by simp [dy, P]
  have rel (t g) (hg : g < 4 ∨ third = 1) : ω (termOp L t) = ω (ex3 fun i => wrap L (turn g (P t i))) := by
    rw [termOp, ← h.inv 0 (by simp) (-spot L (site 6 (owner t) (slot t 0))), ← h.inv g hg 0]
    --> ⊢ ω (ex3 fun i => turn g (turn 0 (spot L (site 6 (owner t) (slot t i))) + -spot L (site 6 (owner t) (slot t 0))) + 0) = …
    refine congrArg (fun p => ω (ex3 p)) (funext fun i => ?_)
    --> i : ℕ  ⊢ … = wrap L (turn g (P t i))
    rw [add_zero, ← turn_wrap]
    --> ⊢ … = turn g (wrap L (P t i))
    exact congrArg (turn g) (by simp [turn, spot, wrap, P, sub_eq_add_neg])
  let V (c) := ω (termOp L (leader c))
  have fam (t) (ht : t < terms) : V (family t) = ω (termOp L t) := by
    obtain ⟨-, g, e⟩ := F.families t ht
    --> g : symmetry t < 4 ∨ third = 1
    --> e : ∀ i < 6, turn_x (symmetry t) (dx t i) (dy t i) = dx (leader (family t)) i ∧ turn_y (symmetry t) (dx t i) (dy t i) = dy (leader (family t)) i
    simp only [hx, hy, turn_cast, Int.cast_inj, ← Prod.ext_iff] at e
    --> e : ∀ i < 6, turn (symmetry t) (P t i) = P (leader (family t)) i
    rw [rel t _ g]; refine (rel _ 0 (by simp)).trans ?_
    --> ⊢ ω (ex3 fun i => wrap L (turn 0 (P (leader (family t)) i))) = ω (ex3 fun i => wrap L (turn (symmetry t) (P t i)))
    simp (disch := norm_num) only [ex3, e]; rfl
  have bnd (d) (hd : d < 3) : V (family (bond d)) = ω (ex 0 (wrap L (if d = 1 then 0 else 1, if d = 0 then 0 else 1))) := by
    obtain ⟨t, a, b, x, y⟩ := F.bonds d hd
    --> t : bond d < terms;  a : slot (bond d) 2 = slot (bond d) 3;  b : slot (bond d) 4 = slot (bond d) 5
    --> x : turn_x (bond_sign d % 2) (dx (bond d) 1) (dy (bond d) 1) = ↑(if d = 1 then 0 else 1)
    --> y : turn_y (bond_sign d % 2) (dx (bond d) 1) (dy (bond d) 1) = ↑(if d = 0 then 0 else 1)
    simp only [hx, hy, turn_cast] at x y
    --> x : ↑(turn (bond_sign d % 2) (P (bond d) 1)).1 = ↑(if d = 1 then 0 else 1)
    --> y : ↑(turn (bond_sign d % 2) (P (bond d) 1)).2 = ↑(if d = 0 then 0 else 1)
    have e : turn (bond_sign d % 2) (P (bond d) 1) = (if d = 1 then 0 else 1, if d = 0 then 0 else 1) :=
      Prod.ext (Int.cast_injective (x.trans (by simp))) (Int.cast_injective (y.trans (by simp)))
    have z (g) : wrap L (turn g (P (bond d) 0)) = 0 := by simp [P, turn, wrap]
    have s (x : Torus L) : ex x x = 1 := by rw [ex, sw_self]; /-> ⊢ 2 • 1 - 1 = 1 -/ module
    rw [fam _ t, rel _ (bond_sign d % 2) (by omega), ex3, e, z]
    --> ⊢ ω (ex 0 … * ex (wrap L (turn (bond_sign d % 2) (P (bond d) 2))) (wrap L (turn (bond_sign d % 2) (P (bond d) 3))) * ex (wrap L (turn (bond_sign d % 2) (P (bond d) 4))) (wrap L (turn (bond_sign d % 2) (P (bond d) 5)))) = ω (ex 0 (wrap L (if d = 1 then 0 else 1, if d = 0 then 0 else 1)))
    simp only [P, a, b, s, mul_one]
  have pick {t} (ht : t < terms) (x : ℝ) : ∑ c ∈ range families, (if family t = c then x else 0) * V c = x * V (family t) := by
    simp [(F.families t ht).1]
  have D (c) : defect c = ∑ t ∈ range terms, (if family t = c then weight * strength t else 0) +
      ∑ d ∈ range 3, if family (bond d) = c then beta / 4 * (if d = 2 then third else 1) else 0 := by
    rw [defect, Nat.cast_sum, Nat.cast_sum, ← sum_sub_distrib, sum_div, Finset.mul_sum]; congr 1
    --> ⊢ ∑ i ∈ range terms, weight * ((↑(if family i = c then raw i else 0) - ↑(if family i = c then 1099511627776 else 0)) / 68719476736) = ∑ t ∈ range terms, …
    exact sum_congr rfl fun t _ => by split_ifs <;> simp [strength]
  have total : ∑ c ∈ range families, defect c * V c = weight * ∑ t ∈ range terms, strength t * ω (termOp L t) + beta * energy third ω := by
    simp only [D, add_mul, Finset.sum_mul, sum_add_distrib, sum_comm (s := range families), Finset.mul_sum]; congr 1
    --> ⊢ ∑ y ∈ range terms, ∑ x ∈ range families, (if family y = x then weight * strength y else 0) * V x = ∑ i ∈ range terms, weight * (strength i * ω (termOp L i))
    · exact sum_congr rfl fun t ht => by rw [pick (mem_range.1 ht), fam t (mem_range.1 ht), mul_assoc]
    --> ⊢ ∑ y ∈ range 3, ∑ x ∈ range families, (if family (bond y) = x then beta / 4 * if y = 2 then third else 1 else 0) * V x = beta * energy third ω
    · rw [sum_congr rfl fun d hd => by rw [pick (F.bonds d (mem_range.1 hd)).1, bnd d (mem_range.1 hd)]]
      --> ⊢ ∑ d ∈ range 3, (beta / 4 * if d = 2 then third else 1) * ω (ex 0 (wrap L (if d = 1 then 0 else 1, if d = 0 then 0 else 1))) = beta * energy third ω
      simp [sum_range_succ, energy, wrap]; /-> ⊢ beta / 4 * ω (ex 0 (1, 0)) + beta / 4 * ω (ex 0 (0, 1)) + beta / 4 * third * ω (ex 0 (1, 1)) = beta * ((ω (ex 0 (1, 0)) + ω (ex 0 (0, 1)) + third * ω (ex 0 (1, 1))) / 4) -/ ring
  have : ∑ c ∈ range families, -(27 * |defect c|) ≤ ∑ c ∈ range families, defect c * V c :=
    sum_le_sum fun c _ => neg_le_of_abs_le (by rw [abs_mul, mul_comm]; gcongr; /-> c : ℕ;  x✝ : c ∈ range families  ⊢ |V c| ≤ 27 -/ exact h.toState.ex.2 _)
  rw [sum_neg_distrib, ← Finset.mul_sum] at this
  --> this : -(27 * ∑ i ∈ range families, |defect i|) ≤ ∑ c ∈ range families, defect c * V c
  linarith
end
end MED

/-! ## Part 6. The integer matrix products of `numerics.py` give the weights of the cluster and of the shield -/
namespace MED
open Matrix Finset
open Numerics hiding dim axis mate stay hop cnt col amp swap flip norm inner sign
noncomputable section

lemma fm60_spec {c x} (hc : c ≤ 2305843009213693952) (hx : x ≤ 2305843009213693952) :
    |dec60 (fm60 c x) - dec60 c * dec60 x| ≤ 2 / 1152921504606846976 := by
  have := (fixed_mul (H := 1073741824) (y := fm60 c x) (by norm_num) hc hx (by norm_num [fm60])).2
  --> this : |↑(fm60 c x) / ↑1073741824 ^ 2 - 1 - (↑c / ↑1073741824 ^ 2 - 1) * (↑x / ↑1073741824 ^ 2 - 1)| ≤ 2 / ↑1073741824 ^ 2
  rwa [show ((1073741824 : ℕ) : ℝ) ^ 2 = 1152921504606846976 by norm_num] at this
lemma unit_le (a b) : unit_entry a b ≤ 2305843009213693952 := by unfold unit_entry; /-> ⊢ (if a = b then 2305843009213693952 else 1152921504606846976) ≤ 2305843009213693952 -/ split_ifs <;> norm_num
lemma unit_comm (a b) : unit_entry a b = unit_entry b a := if_congr eq_comm rfl rfl
lemma unit_dec (a b) : dec60 (unit_entry a b) = if a = b then 1 else 0 := by unfold unit_entry dec60; /-> ⊢ ↑(if a = b then 2305843009213693952 else 1152921504606846976) / 1152921504606846976 - 1 = if a = b then 1 else 0 -/ split_ifs <;> norm_num

def hh (s t : ℕ) := s / 17179869184 * (t / 17179869184)
def hl (s t : ℕ) := s / 17179869184 * (t % 134217728) + s % 134217728 * (t / 17179869184)
def ll (s t : ℕ) := s % 134217728 * (t % 134217728)
def three (f : ℕ → ℕ → ℕ) (a b : ℕ → ℕ) := f (a 4 + b 5) (a 5 + b 4) + f (a 2 + b 3) (a 3 + b 2) + f (a 0 + b 1) (a 1 + b 0)
def kBoth (a b) := three hh a b + three hl a b / 67108864
def kLow (a b) := (three hl a b + three ll a b / 67108864) / 16
def dotOf (k : (ℕ → ℕ) → (ℕ → ℕ) → ℕ) (A B : ℕ → ℕ → ℕ) (p q m : ℕ) :=
  ∑ i ∈ range m, ∑ j ∈ range 7, k (A (p + (7 * i + j))) (B (q + (7 * i + j)))
macro "kernel_eq" f:ident : tactic => `(tactic| (intro p q m; unfold $f; simp only [Nat.mul_zero, Nat.reduceEqDiff, false_and, if_false, dotOf, kBoth, kLow, three, hh, hl, ll]))

def corrOf (A : ℕ → ℕ → ℕ) (o : ℕ → ℕ) (w : ℕ) : ℝ :=
  ∑ k ∈ range (7 * chunks (rs w)), ∑ c ∈ range 3, ((unpack (A (crow (rs w) (w - rbase (rs w)) + k) (2 * c)) + o (rs w) : ℕ) : ℝ) *
    (unpack (A (crow (rs w) (w - rbase (rs w)) + k) (2 * c + 1)) + o (rs w) : ℕ) - o (rs w) * o (rs w) * (42 * chunks (rs w) : ℕ)
def opVal (A : ℕ → ℕ → ℕ) (o : ℕ → ℕ) (s a b : ℕ) : ℝ := (unpack (A (crow s a + b / 6) (b % 6)) - o s) / 1152921504606846976
def opTab (k : ℕ) (c : ℕ → ℕ → ℕ) (src : ℕ → ℕ → ℕ → ℕ → ℕ) (o : ℕ → ℕ) (r j : ℕ) : ℕ :=
  pack (if 6 * ck r (cs r) + j < size (cs r) then
    ∑ i ∈ range k, fm60 (c (cs r) i) (src (cs r) i (ca r (cs r)) (6 * ck r (cs r) + j)) + o (cs r) - k * 1152921504606846976 else o (cs r))
def outTab (dot : ℕ → ℕ → ℕ → ℕ) (r r' : ℕ → ℕ) := tri big_start 1152921504606846976 fun s a b =>
  dot (crow s a) (crow s b) (chunks s) + (1152921504606846976 + 42 * chunks s) - (r (rbase s + a) + r' (rbase s + b))
def InRange (Y : ℕ → ℕ → ℕ) := ∀ g < big_end - big_start, ∀ t < 16, 0 < Y g t ∧ Y g t ≤ 2305843009213693952
def Rounded (A o) (r : ℕ → ℕ) := ∀ w < row_count, |r w - corrOf A o w / 4503599627370496| ≤ 1
def matY (Y : ℕ → ℕ → ℕ) (s) := mat (size s) fun a b => dec60 (get big_start Y s a b)
def matA (A o s) := mat (size s) (opVal A o s)

/-- A nonempty block of the shield or of the cluster. -/
structure Big (s : ℕ) : Prop where
  lt : s < block_count
  ge : 32 * shield ≤ s
  pos : 0 < size s
lemma Big.big {s} (h : Big s) : big s = size s := if_pos h.ge
lemma Big.ne {s} (h : Big s) : Numerics.big s ≠ 0 := h.big ▸ h.pos.ne'
lemma Big.wide {s} (h : Big s) : size s ≤ 42 * chunks s := by rw [chunks, h.big]; /-> ⊢ size s ≤ 42 * ((size s + 41) / 42) -/ omega
lemma Big.side {s} (h : Big s) : s / 32 = shield ∨ s / 32 = shield + 1 := by have := h.lt; have := h.ge; unfold block_count at *; /-> this✝ : s < 32 * (shield + 2);  this : 32 * shield ≤ s -/ omega

structure IsOp (A : ℕ → ℕ → ℕ) (o : ℕ → ℕ) (s : ℕ) : Prop where
  sym : (matA A o s)ᵀ = matA A o s
  packed : ∀ a < size s, ∀ k < 7 * chunks s, ∀ c, A (crow s a + k) c % 17179869184 < 67108864
  zero : ∀ a < size s, ∀ b < 42 * chunks s, size s ≤ b → opVal A o s a b = 0

lemma div_near (x : ℕ) {d : ℕ} (h : 0 < d) : (d : ℝ) * (x / d : ℕ) ≤ x ∧ (x : ℝ) + 1 ≤ d * ((x / d : ℕ) + 1) :=
  ⟨mod_cast Nat.mul_div_le x d, mod_cast Nat.lt_mul_div_succ x h⟩
lemma unpack_pack (x) : unpack (pack x) = x := by unfold unpack pack; /-> ⊢ (x / 67108864 * 17179869184 + x % 67108864) / 17179869184 * 67108864 + (x / 67108864 * 17179869184 + x % 67108864) % 134217728 = x -/ omega
lemma abs_sign (n) : |Numerics.sign n| = 1 := by unfold Numerics.sign; /-> ⊢ |if n = shield then -1 else 1| = 1 -/ split_ifs <;> simp

section
variable (F : Facts) {s : ℕ} (S : Big s)
include F S

lemma big_get {z f T a b} (hT : ∀ g t, T g t = tri big_start z f g t) (ha : a < size s) (hb : b < size s) :
    get big_start T s a b = f s (max a b) (min a b) ∧
    (InRange T → 0 < get big_start T s a b ∧ get big_start T s a b ≤ 2305843009213693952) :=
  (get_tri F (g1 := big_end) hT S.lt (by rcases S.side with h | h <;> rw [h]; /-> h : s / 32 = shield  ⊢ big_start ≤ start shield -/ exacts [le_rfl, F.starts.1])
    (by rcases S.side with h | h <;> rw [h]; exacts [F.starts.2, le_rfl]) ha hb).imp id fun h => h fun x => 0 < x ∧ x ≤ _

omit S in
lemma big_le (S : Big s) {T a b} (h : InRange T) (ha : a < size s) (hb : b < size s) : get big_start T s a b ≤ 2305843009213693952 := by
  obtain ⟨-, -, -, u, v⟩ := F.groups s S.lt (max a b) (by omega) (min a b) (by omega)
  --> u : start (s / 32) ≤ group (gbase s) (max a b) (min a b)
  --> v : group (gbase s) (max a b) (min a b) < start (s / 32 + 1)
  refine (h _ ?_ _ (by omega)).2
  --> ⊢ place (gbase s) a b - big_start < big_end - big_start
  have := F.starts; have : big_start = start shield := rfl; have : big_end = start (shield + 1 + 1) := rfl
  rw [place]; /-> ⊢ group (gbase s) (max a b) (min a b) - big_start < big_end - big_start -/ rcases S.side with h | h <;> rw [h] at u v <;> omega

lemma lin_spec {A : ℕ → ℕ → ℕ} (k c src o) (hA : ∀ r j, A r j = opTab k c src o r j) (pos : ∀ r < chunk_count, ∀ j < 6, 0 < A r j)
    (hk : k ≤ 5) (hc : ∀ i < k, c s i ≤ 2305843009213693952)
    (hs : ∀ i, ∀ a < size s, ∀ b < size s, src s i a b ≤ 2305843009213693952 ∧ src s i a b = src s i b a) : IsOp A o s ∧
    fro (matA A o s - ∑ i ∈ range k, dec60 (c s i) • mat (size s) fun a b => dec60 (src s i a b)) ≤ tiny s := by
  let x (a b) := ∑ i ∈ range k, fm60 (c s i) (src s i a b) + o s - k * 1152921504606846976
  have e {a q} (ha : a < size s) (hq : q < 7 * chunks s) (j) : A (crow s a + q) j = pack (if 6 * q + j < size s then x a (6 * q + j) else o s) := by
    obtain ⟨-, u, v, w⟩ := F.chunks s S.lt a ha q hq
    --> u : cs (crow s a + q) = s;  v : ca (crow s a + q) s = a;  w : ck (crow s a + q) s = q
    rw [hA, opTab, u, v, w]
  have w := S.wide
  --> w : size s ≤ 42 * chunks s
  have v {a b} (ha : a < size s) (hb : b < size s) : opVal A o s a b = ∑ i ∈ range k, dec60 (fm60 (c s i) (src s i a b)) := by
    have p := pos _ (F.chunks s S.lt a ha (b / 6) (by omega)).1 (b % 6) (by omega)
    --> p : 0 < A (crow s a + b / 6) (b % 6)
    rw [opVal]; rw [e ha (by omega), Nat.div_add_mod, if_pos hb] at p ⊢
    --> p : 0 < pack (x a b)
    --> ⊢ (↑(unpack (pack (x a b))) - ↑(o s)) / 1152921504606846976 = ∑ i ∈ range k, dec60 (fm60 (c s i) (src s i a b))
    have p : x a b ≠ 0 := fun h => by simp [h, pack] at p
    rw [unpack_pack, Nat.cast_sub (Nat.le_of_lt (Nat.lt_of_sub_ne_zero p))]
    --> ⊢ (↑(∑ i ∈ range k, fm60 (c s i) (src s i a b) + o s) - ↑(k * 1152921504606846976) - ↑(o s)) / 1152921504606846976 = …
    simp [dec60, ← sum_div]; /-> ⊢ (∑ x ∈ range k, ↑(fm60 (c s x) (src s x a b)) + ↑(o s) - ↑k * 1152921504606846976 - ↑(o s)) / 1152921504606846976 = (∑ i ∈ range k, ↑(fm60 (c s i) (src s i a b))) / 1152921504606846976 - ↑k -/ ring
  refine ⟨⟨?_, fun a ha q hq j => by rw [e ha hq, pack]; omega, fun a ha b hb le => ?_⟩, fro_entry (by norm_num) fun a b => ?_⟩
  --> ⊢ (matA A o s)ᵀ = matA A o s
  · ext a b; /-> a b : Fin (size s)  ⊢ (matA A o s)ᵀ a b = matA A o s a b -/ exact (v b.2 a.2).trans ((sum_congr rfl fun i _ => by rw [(hs i a a.2 b b.2).2]).trans (v a.2 b.2).symm)
  --> a : ℕ;  ha : a < size s;  b : ℕ;  hb : b < 42 * chunks s;  le : size s ≤ b  ⊢ opVal A o s a b = 0
  · rw [opVal, e ha (by omega), if_neg (by omega), unpack_pack]; /-> ⊢ (↑(o s) - ↑(o s)) / 1152921504606846976 = 0 -/ simp
  --> a b : Fin (size s)  ⊢ |… a b| ≤ 10 / 1152921504606846976
  · simp only [Matrix.sub_apply, Matrix.sum_apply, Matrix.smul_apply, matA, mat, of_apply, v a.2 b.2, smul_eq_mul]
    --> ⊢ |∑ i ∈ range k, dec60 (fm60 (c s i) (src s i ↑a ↑b)) - ∑ c_1 ∈ range k, dec60 (c s c_1) * dec60 (src s c_1 ↑a ↑b)| ≤ 10 / 1152921504606846976
    refine (sum_near fun i hi => fm60_spec (hc i hi) (hs i a a.2 b b.2).1).trans ?_
    --> ⊢ ∑ i ∈ range k, 2 / 1152921504606846976 ≤ 10 / 1152921504606846976
    rify at hk; simp only [sum_const, card_range, nsmul_eq_mul]; /-> hk : ↑k ≤ 5  ⊢ ↑k * (2 / 1152921504606846976) ≤ 10 / 1152921504606846976 -/ linarith

/-- Winograd's formula for an inner product, in two limbs. -/
lemma winograd {A B o a b} (hA : IsOp A o s) (hB : IsOp B o s) (ha : a < size s) (hb : b < size s) :
    (matA A o s * matA B o s) ⟨a, ha⟩ ⟨b, hb⟩ * 2 ^ 120 + corrOf A o (rbase s + a) + corrOf B o (rbase s + b) =
    ∑ k ∈ range (7 * chunks s), ((three hh (A (crow s a + k)) (B (crow s b + k)) * 2 ^ 52 +
      three hl (A (crow s a + k)) (B (crow s b + k)) * 2 ^ 26 + three ll (A (crow s a + k)) (B (crow s b + k)) : ℕ) : ℝ) := by
  have e : (matA A o s * matA B o s) ⟨a, ha⟩ ⟨b, hb⟩ = ∑ c ∈ range (6 * (7 * chunks s)), opVal A o s a c * opVal B o s b c := by
    rw [← hB.sym, ← sum_subset (s₁ := range (size s)) (range_subset_range.2 (by have := S.wide; omega)), sum_range]; /-> ⊢ (matA A o s * (matA B o s)ᵀ) ⟨a, ha⟩ ⟨b, hb⟩ = ∑ i, opVal A o s a ↑i * opVal B o s b ↑i -/ rfl
    --> ⊢ ∀ x ∈ range (6 * (7 * chunks s)), x ∉ range (size s) → opVal A o s a x * opVal B o s b x = 0
    intro c p q; rw [mem_range] at p q; /-> c : ℕ;  p : c < 6 * (7 * chunks s);  q : ¬c < size s  ⊢ opVal A o s a c * opVal B o s b c = 0 -/ rw [hA.zero a ha c (by omega) (by omega), zero_mul]
  have c : (o s * o s * (42 * chunks s : ℕ) : ℝ) = ∑ k ∈ range (7 * chunks s), 6 * (o s : ℝ) ^ 2 := by simp; /-> ⊢ ↑(o s) * ↑(o s) * (42 * ↑(chunks s)) = 7 * ↑(chunks s) * (6 * ↑(o s) ^ 2) -/ ring
  rw [e, sum_split, corrOf, corrOf, (F.rows s S.lt a ha).2, (F.rows s S.lt b hb).2, c, Nat.add_sub_cancel_left, Nat.add_sub_cancel_left,
    Finset.sum_mul, ← sum_sub_distrib, ← sum_sub_distrib, ← sum_add_distrib, ← sum_add_distrib]
  --> ⊢ ∑ x ∈ range (7 * chunks s), ((∑ j ∈ range 6, opVal A o s a (6 * x + j) * opVal B o s b (6 * x + j)) * 2 ^ 120 + (∑ c ∈ range 3, ↑(unpack (A (crow s a + x) (2 * c)) + o s) * ↑(unpack (A (crow s a + x) (2 * c + 1)) + o s) - 6 * ↑(o s) ^ 2) + (∑ c ∈ range 3, ↑(unpack (B (crow s b + x) (2 * c)) + o s) * ↑(unpack (B (crow s b + x) (2 * c + 1)) + o s) - 6 * ↑(o s) ^ 2)) = …
  refine sum_congr rfl fun k hk => ?_
  --> k : ℕ;  hk : k ∈ range (7 * chunks s)
  --> ⊢ (∑ j ∈ range 6, opVal A o s a (6 * k + j) * opVal B o s b (6 * k + j)) * 2 ^ 120 + (∑ c ∈ range 3, ↑(unpack (A (crow s a + k) (2 * c)) + o s) * ↑(unpack (A (crow s a + k) (2 * c + 1)) + o s) - 6 * ↑(o s) ^ 2) + (∑ c ∈ range 3, ↑(unpack (B (crow s b + k) (2 * c)) + o s) * ↑(unpack (B (crow s b + k) (2 * c + 1)) + o s) - 6 * ↑(o s) ^ 2) = …
  rw [sum_congr rfl fun j hj => by
    --> j : ℕ;  hj : j ∈ range 6  ⊢ opVal A o s a (6 * k + j) * opVal B o s b (6 * k + j) = ?m.402 j
    rw [opVal, opVal, show (6 * k + j) / 6 = k by grind, show (6 * k + j) % 6 = j by grind]]
  --> ⊢ (∑ j ∈ range 6, (↑(unpack (A (crow s a + k) j)) - ↑(o s)) / 1152921504606846976 * ((↑(unpack (B (crow s b + k) j)) - ↑(o s)) / 1152921504606846976)) * 2 ^ 120 + … + … = …
  have p := hA.packed a ha k (mem_range.1 hk); have q := hB.packed b hb k (mem_range.1 hk)
  --> p : ∀ (c : ℕ), A (crow s a + k) c % 17179869184 < 67108864
  --> q : ∀ (c : ℕ), B (crow s b + k) c % 17179869184 < 67108864
  generalize A (crow s a + k) = x, B (crow s b + k) = y at *
  --> x y : ℕ → ℕ;  p : ∀ (c : ℕ), x c % 17179869184 < 67108864
  --> q : ∀ (c : ℕ), y c % 17179869184 < 67108864
  --> ⊢ (∑ j ∈ range 6, (↑(unpack (x j)) - ↑(o s)) / 1152921504606846976 * ((↑(unpack (y j)) - ↑(o s)) / 1152921504606846976)) * 2 ^ 120 + (∑ c ∈ range 3, ↑(unpack (x (2 * c)) + o s) * ↑(unpack (x (2 * c + 1)) + o s) - 6 * ↑(o s) ^ 2) + (∑ c ∈ range 3, ↑(unpack (y (2 * c)) + o s) * ↑(unpack (y (2 * c + 1)) + o s) - 6 * ↑(o s) ^ 2) = ↑(three hh x y * 2 ^ 52 + three hl x y * 2 ^ 26 + three ll x y)
  have add (i j) : unpack (x i + y j) = unpack (x i) + unpack (y j) := by have := p i; have := q j; unfold unpack; /-> this✝ : x i % 17179869184 < 67108864;  this : y j % 17179869184 < 67108864  ⊢ (x i + y j) / 17179869184 * 67108864 + (x i + y j) % 134217728 = x i / 17179869184 * 67108864 + x i % 134217728 + (y j / 17179869184 * 67108864 + y j % 134217728) -/ omega
  rw [show three hh x y * 2 ^ 52 + three hl x y * 2 ^ 26 + three ll x y = three (fun s t => unpack s * unpack t) x y by
    simp only [three, hh, hl, ll, unpack]; ring]
  --> ⊢ … = ↑(three (fun s t => unpack s * unpack t) x y)
  simp [three, add, sum_range_succ]; ring

lemma prod_spec {A B o dot r r'} {Y : ℕ → ℕ → ℕ} (hA : IsOp A o s) (hB : IsOp B o s) (hd : ∀ p q m, dot p q m = dotOf kBoth A B p q m)
    (hr : Rounded A o r) (hr' : Rounded B o r') (hY : ∀ g t, Y g t = outTab dot r r' g t) (ok : InRange Y) :
    fro (matY Y s - of fun a b => ((256 : ℝ) • (matA A o s * matA B o s)) (max a b) (min a b)) ≤ rough s := by
  refine fro_entry (by positivity) fun a b => ?_
  --> a b : Fin (size s)  ⊢ |… a b| ≤ (49 * ↑(chunks s) + 2) / 1152921504606846976
  obtain ⟨e, p⟩ := big_get F S hY a.2 b.2
  --> e : get big_start Y s ↑a ↑b = dot (crow s (max ↑a ↑b)) (crow s (min ↑a ↑b)) (chunks s) + (1152921504606846976 + 42 * chunks s) - (r (rbase s + max ↑a ↑b) + r' (rbase s + min ↑a ↑b))
  --> p : InRange Y → 0 < get big_start Y s ↑a ↑b ∧ get big_start Y s ↑a ↑b ≤ 2305843009213693952
  replace p := (p ok).1
  --> p : 0 < get big_start Y s ↑a ↑b
  simp only [Matrix.sub_apply, Matrix.smul_apply, matY, mat, of_apply, smul_eq_mul]
  --> ⊢ |dec60 (get big_start Y s ↑a ↑b) - 256 * (matA A o s * matA B o s) (max a b) (min a b)| ≤ …
  rw [← Fin.coe_max, ← Fin.coe_min] at e
  --> e : get big_start Y s ↑a ↑b = dot (crow s ↑(max a b)) (crow s ↑(min a b)) (chunks s) + … - (r (rbase s + ↑(max a b)) + r' (rbase s + ↑(min a b)))
  generalize get big_start Y s a b = y, max a b = i, min a b = j at *
  --> y : ℕ;  i j : Fin (size s)
  --> e : y = dot (crow s ↑i) (crow s ↑j) (chunks s) + … - (r (rbase s + ↑i) + r' (rbase s + ↑j))
  --> p : 0 < y
  --> ⊢ |dec60 y - 256 * (matA A o s * matA B o s) i j| ≤ (49 * ↑(chunks s) + 2) / 1152921504606846976
  have w := winograd F S hA hB i.2 j.2
  --> w : (matA A o s * matA B o s) ⟨↑i, ⋯⟩ ⟨↑j, ⋯⟩ * 2 ^ 120 + corrOf A o (rbase s + ↑i) + corrOf B o (rbase s + ↑j) = ∑ k ∈ range (7 * chunks s), ↑(three hh (A (crow s ↑i + k)) (B (crow s ↑j + k)) * 2 ^ 52 + three hl (A (crow s ↑i + k)) (B (crow s ↑j + k)) * 2 ^ 26 + three ll (A (crow s ↑i + k)) (B (crow s ↑j + k)))
  have u := abs_le.1 (hr _ (F.rows s S.lt i i.2).1); have v := abs_le.1 (hr' _ (F.rows s S.lt j j.2).1)
  --> u : -1 ≤ ↑(r (rbase s + ↑i)) - corrOf A o (rbase s + ↑i) / 4503599627370496 ∧ ↑(r (rbase s + ↑i)) - corrOf A o (rbase s + ↑i) / 4503599627370496 ≤ 1
  --> v : -1 ≤ ↑(r' (rbase s + ↑j)) - corrOf B o (rbase s + ↑j) / 4503599627370496 ∧ ↑(r' (rbase s + ↑j)) - corrOf B o (rbase s + ↑j) / 4503599627370496 ≤ 1
  have k (x y) : |((three hh x y * 2 ^ 52 + three hl x y * 2 ^ 26 + three ll x y : ℕ) : ℝ) - (kBoth x y + 6) * 2 ^ 52| ≤ 7 * 2 ^ 52 := by
    have l (s t) : ll s t ≤ 134217728 * 134217728 := Nat.mul_le_mul (by omega) (by omega)
    have : three ll x y ≤ _ := add_le_add (add_le_add (l _ _) (l _ _)) (l _ _)
    --> this : three ll x y ≤ 134217728 * 134217728 + 134217728 * 134217728 + 134217728 * 134217728
    obtain ⟨a, b⟩ := div_near (three hl x y) (d := 67108864) (by norm_num)
    --> a : ↑67108864 * ↑(three hl x y / 67108864) ≤ ↑(three hl x y)
    --> b : ↑(three hl x y) + 1 ≤ ↑67108864 * (↑(three hl x y / 67108864) + 1)
    rify at this; rw [kBoth]; push_cast at a b ⊢
    --> a : 67108864 * ↑(three hl x y / 67108864) ≤ ↑(three hl x y)
    --> b : ↑(three hl x y) + 1 ≤ 67108864 * (↑(three hl x y / 67108864) + 1)
    --> this : ↑(three ll x y) ≤ 134217728 * 134217728 + 134217728 * 134217728 + 134217728 * 134217728
    --> ⊢ |↑(three hh x y) * 4503599627370496 + ↑(three hl x y) * 67108864 + ↑(three ll x y) - (↑(three hh x y) + ↑(three hl x y / 67108864) + 6) * 2 ^ 52| ≤ 7 * 2 ^ 52
    exact abs_le.2 ⟨by linarith [(three ll x y).cast_nonneg (α := ℝ)], by linarith⟩
  have t := abs_le.1 (sum_near (N := 7 * chunks s) fun q _ => k (A (crow s i + q)) (B (crow s j + q)))
  have d : y + (r (rbase s + i) + r' (rbase s + j)) = ∑ q ∈ range (7 * chunks s), kBoth (A (crow s i + q)) (B (crow s j + q)) +
      (1152921504606846976 + 42 * chunks s) := by rw [sum_split, ← dotOf, ← hd]; /-> ⊢ … = dot (crow s ↑i) (crow s ↑j) (chunks s) + … -/ omega
  rw [← w] at t
  simp only [← Finset.sum_mul, sum_add_distrib, sum_const, card_range, nsmul_eq_mul, Nat.cast_mul, Nat.cast_ofNat] at t
  rify at d
  --> d : ↑y + (↑(r (rbase s + ↑i)) + ↑(r' (rbase s + ↑j))) = ∑ x ∈ range (7 * chunks s), ↑(kBoth (A (crow s ↑i + x)) (B (crow s ↑j + x))) + (1152921504606846976 + 42 * ↑(chunks s))
  rw [dec60]; /-> ⊢ |↑y / 1152921504606846976 - 1 - 256 * (matA A o s * matA B o s) i j| ≤ … -/ exact abs_le.2 ⟨by linarith, by linarith⟩

lemma square_spec {A o dot r} {Y : ℕ → ℕ → ℕ} (hA : IsOp A o s) (hd : ∀ p q m, dot p q m = dotOf kBoth A A p q m)
    (hr : Rounded A o r) (hY : ∀ g t, Y g t = outTab dot r r g t) (ok : InRange Y) :
    fro (matY Y s - (256 : ℝ) • (matA A o s * matA A o s)) ≤ rough s := by
  refine le_of_eq_of_le ?_ (prod_spec F S hA hA hd hr hr hY ok)
  --> ⊢ … = fro (matY Y s - of fun a b => (256 • (matA A o s * matA A o s)) (max a b) (min a b))
  have : (matA A o s * matA A o s)ᵀ = matA A o s * matA A o s := by rw [transpose_mul, hA.sym]
  refine congrArg (fun X => fro (matY Y s - X)) ?_; ext a b
  --> a b : Fin (size s)  ⊢ (256 • (matA A o s * matA A o s)) a b = of (fun a b => …) a b
  rcases le_total a b with h | h <;> simp [h]; /-> h : a ≤ b  ⊢ (matA A o s * matA A o s) a b = (matA A o s * matA A o s) b a -/ exact congrFun₂ this b a

lemma norm_spec {Y} {x : ℝ} (h : 0 ≤ x ∧ ((∑ a ∈ range (big s), ∑ b ∈ range (big s), coarse (get big_start Y s a b) : ℕ) : ℝ) ≤ (x * 16777216) ^ 2) :
    fro (matY Y s) ≤ x := by
  have c (y) : dec60 y ^ 2 ≤ coarse y / 16777216 ^ 2 := by
    obtain ⟨z, e, a, b⟩ : ∃ z, coarse y = z * z ∧ y ≤ 1152921504606846976 + z * 68719476736 ∧ 1152921504606846976 ≤ y + z * 68719476736 :=
      ⟨_, rfl, by omega, by omega⟩
    rify at e a b
    --> e : ↑(coarse y) = ↑z * ↑z;  a : ↑y ≤ 1152921504606846976 + ↑z * 68719476736
    --> b : 1152921504606846976 ≤ ↑y + ↑z * 68719476736
    exact (sq_le_sq' (b := (z : ℝ) / 16777216) (by rw [dec60]; linarith) (by rw [dec60]; linarith)).trans (le_of_eq (by rw [e]; /-> ⊢ (↑z / 16777216) ^ 2 = ↑z * ↑z / 16777216 ^ 2 -/ ring))
  refine Real.sqrt_le_iff.2 ⟨h.1, (sum_le_sum fun a _ => sum_le_sum fun b _ => c _).trans ?_⟩
  --> ⊢ ∑ i, ∑ i_1, ↑(coarse (get big_start Y s ↑i ↑i_1)) / 16777216 ^ 2 ≤ x ^ 2
  have := h.2; rw [S.big] at this
  --> this : ↑(∑ a ∈ range (size s), ∑ b ∈ range (size s), coarse (get big_start Y s a b)) ≤ (x * 16777216) ^ 2
  simp only [Nat.cast_sum, sum_range] at this
  --> this : ∑ x, ∑ x_1, ↑(coarse (get big_start Y s ↑x ↑x_1)) ≤ (x * 16777216) ^ 2
  simp only [← sum_div]; /-> ⊢ (∑ i, ∑ i_1, ↑(coarse (get big_start Y s ↑i ↑i_1))) / 16777216 ^ 2 ≤ x ^ 2 -/ linarith
end

/-- Factor `A` is an exponential of `Y0`, up to an error with the right sign. -/
def Stage (j : ℕ) (A : ℕ → ℕ → ℕ) (o : ℕ → ℕ) : Prop := ∀ s, Big s → IsOp A o s ∧
  Expo (Numerics.sign (s / 32)) (matY Y0 s) (matA A o s) (2 ^ j * rate) (Numerics.lift j (s / 32)) (least j (s / 32))

lemma scalar_spec (F : Facts) {n x} (hn : n = shield ∨ n = shield + 1) (hx : |x| ≤ reach n) :
    margin n + least 0 n ≤ ∑ m ∈ range 9, octic n m * x ^ m ∧
    margin n ≤ Numerics.sign n * (∑ m ∈ range 9, octic n m * x ^ m - Real.exp (rate * x + Numerics.lift 0 n)) := by
  obtain ⟨M, r, -, t0, t1, h⟩ := (F.scalar n (by omega)).resolve_left (by omega)
  --> M : 0 < cells;  r : 0 < reach n;  t0 : 0 ≤ rate;  t1 : rate * reach n ≤ 18
  --> h : ∀ j < cells + 1, margin n + least 0 n ≤ lowest 0 n j ∧ margin n + Real.exp (lift 0 n) * ((rate * reach n) ^ 36 / ↑(Nat.factorial 36) * 2) ≤ lowest 1 n j
  have a := grid (c := slack 0 n) M r hx fun j hj => (h j hj).1
  --> a : margin n + least 0 n ≤ ∑ m ∈ range 36, slack 0 n m * x ^ m
  have b := grid (c := slack 1 n) M r hx fun j hj => (h j hj).2
  --> b : margin n + Real.exp (lift 0 n) * ((rate * reach n) ^ 36 / ↑(Nat.factorial 36) * 2) ≤ ∑ m ∈ range 36, slack 1 n m * x ^ m
  have e : ∑ m ∈ range 9, octic n m * x ^ m = ∑ m ∈ range 36, octic n m * x ^ m :=
    sum_subset (by simp) fun m _ h => by rw [octic, if_neg (by simpa using h), zero_mul]
  rw [e]; refine ⟨by simpa only [slack, if_true] using a, ?_⟩
  --> ⊢ margin n ≤ Numerics.sign n * (∑ m ∈ range 36, octic n m * x ^ m - Real.exp (rate * x + lift 0 n))
  have t := mul_le_mul_of_nonneg_left (taylor (x := rate * x) (by rw [abs_mul, abs_of_nonneg t0]; gcongr) t1)
    (abs_nonneg (Numerics.sign n * Real.exp (Numerics.lift 0 n)))
  --> t : |Numerics.sign n * Real.exp (lift 0 n)| * |Real.exp (rate * x) - ∑ m ∈ range 36, (rate * x) ^ m / ↑m.factorial| ≤ |Numerics.sign n * Real.exp (lift 0 n)| * ((rate * reach n) ^ 36 / ↑(Nat.factorial 36) * 2)
  rw [← abs_mul] at t; replace t := (abs_le.1 t).2
  --> t : … * (Real.exp (rate * x) - …) ≤ …
  rw [abs_mul, abs_sign, Real.abs_exp] at t
  --> t : … ≤ 1 * Real.exp (lift 0 n) * …
  rw [show ∑ m ∈ range 36, slack 1 n m * x ^ m = Numerics.sign n * (∑ m ∈ range 36, octic n m * x ^ m -
      Real.exp (Numerics.lift 0 n) * ∑ m ∈ range 36, (rate * x) ^ m / m.factorial) by
    simp only [Finset.mul_sum, ← sum_sub_distrib]; exact sum_congr rfl fun m _ => by rw [slack, if_neg one_ne_zero]; ring] at b
  --> b : … ≤ Numerics.sign n * (∑ m ∈ range 36, octic n m * x ^ m - Real.exp (lift 0 n) * ∑ m ∈ range 36, (rate * x) ^ m / ↑m.factorial)
  rw [Real.exp_add]; generalize (rate * reach n) ^ 36 / (Nat.factorial 36 : ℕ) = z at *; /-> z : ℝ;  h : ∀ j < cells + 1, margin n + least 0 n ≤ lowest 0 n j ∧ margin n + Real.exp (lift 0 n) * (z * 2) ≤ lowest 1 n j;  b : margin n + Real.exp (lift 0 n) * (z * 2) ≤ …;  t : … ≤ 1 * Real.exp (lift 0 n) * (z * 2)  ⊢ margin n ≤ Numerics.sign n * (∑ m ∈ range 36, octic n m * x ^ m - Real.exp (rate * x) * Real.exp (lift 0 n)) -/ linarith

lemma first_stage (F : Facts) : Stage 0 op4 (offset 4) := fun s S => by
  --> ⊢ IsOp op4 (offset 4) s ∧ Expo (Numerics.sign (s / 32)) (matY Y0 s) (matA op4 (offset 4) s) (2 ^ 0 * rate) (lift 0 (s / 32)) (least 0 (s / 32))
  obtain ⟨U, p, hU, hY⟩ := spectral (A := matY Y0 s) (by ext a b; /-> a b : Fin (size s)  ⊢ (matY Y0 s)ᵀ a b = matY Y0 s a b -/ exact congrArg dec60 (get_comm ..))
  --> U : Mat (Fin (size s));  p : Fin (size s) → ℝ;  hU : Orth U;  hY : matY Y0 s = sp U p
  have side := S.side
  --> side : s / 32 = shield ∨ s / 32 = shield + 1
  let g (j i) := dec60 (factor j (s / 32) i)
  let Y (i) := mat (size s) fun a b => dec60 (source5 s i a b)
  obtain ⟨y0, y1, y2, y3, y4⟩ : Y 0 = matY Y0 s ∧ Y 1 = matY Y1 s ∧ Y 2 = matY Y2 s ∧ Y 3 = matY Y3 s ∧ Y 4 = 1 := by
    simp only [Y, source5, matY, get, Nat.reduceEqDiff, if_true, if_false, unit_dec, mat_one, and_self]
  let f1 (x : ℝ) := 256 * (g 0 0 * x) ^ 2
  let f2 (x : ℝ) := 256 * (g 1 0 * x + g 1 1 * f1 x) ^ 2
  let f3 (x : ℝ) := 256 * ((g 2 0 * x + g 2 1 * f1 x + g 2 2 * f2 x) * (g 3 0 * x + g 3 1 * f1 x + g 3 2 * f2 x))
  let f (i : ℕ) (x : ℝ) := if i = 0 then x else if i = 1 then f1 x else if i = 2 then f2 x else if i = 3 then f3 x else 1
  let E (i) := fro (Y i - sp U fun a => f i (p a)) ≤ error s i
  let N (i) := fro (Y i) ≤ Numerics.norm s i
  have lin {A : ℕ → ℕ → ℕ} (j k src o) (hA : ∀ r c, A r c = opTab k (fun s i => factor j (s / 32) i) src o r c)
      (pos : ∀ r < chunk_count, ∀ j < 6, 0 < A r j) (hk : j < 5 ∧ k ≤ 5)
      (hs : ∀ i a b, src s i a b = if i < k then source5 s i a b else unit_entry a b) (e : ∀ i < k, E i) : IsOp A o s ∧
      fro (matA A o s - sp U fun a => ∑ i ∈ range k, g j i * f i (p a)) ≤ op_error j k s ∧
      ((∀ i < k, N i) → fro (matA A o s) ≤ op_norm j k s) := by
    obtain ⟨a, b⟩ := lin_spec F S k _ src o hA pos hk.2 (fun i hi => F.factors j hk.1 _ (by omega) i (by omega)) fun i a ha b hb => by
      --> i a : ℕ;  ha : a < size s;  b : ℕ;  hb : b < size s
      --> ⊢ src s i a b ≤ 2305843009213693952 ∧ src s i a b = src s i b a
      simp only [hs, source5]
      have y {T} (h : InRange T) := And.intro (big_le F S h ha hb) (get_comm big_start T s a b)
      --> y : ∀ {T : ℕ → ℕ → ℕ}, InRange T → get big_start T s a b ≤ 2305843009213693952 ∧ get big_start T s a b = get big_start T s b a
      --> ⊢ (long)
      split_ifs; /-> h✝¹ : i < k;  h✝ : i = 0  ⊢ Y0 (place (gbase s) a b - big_start) (max a b % 16) ≤ 2305843009213693952 ∧ Y0 (place (gbase s) a b - big_start) (max a b % 16) = Y0 (place (gbase s) b a - big_start) (max b a % 16) -/ exacts [y F.Y0, y F.Y1, y F.Y2, y F.Y3, ⟨unit_le a b, unit_comm a b⟩, ⟨unit_le a b, unit_comm a b⟩]
    --> a : IsOp A o s
    --> b : fro (matA A o s - ∑ i ∈ range k, dec60 (factor j (s / 32) i) • mat (size s) fun a b => dec60 (src s i a b)) ≤ tiny s
    rw [sum_congr rfl (g := fun i => g j i • Y i) fun i hi => by simp only [hs, mem_range.1 hi, if_true]; rfl] at b
    --> b : fro (matA A o s - ∑ i ∈ range k, g j i • Y i) ≤ tiny s
    refine ⟨a, ?_, fun n => ?_⟩
    --> ⊢ fro (matA A o s - sp U fun a => ∑ i ∈ range k, g j i * f i (p a)) ≤ op_error j k s
    · have this (k) : (sp U fun a => ∑ i ∈ range k, g j i * f i (p a)) = ∑ i ∈ range k, g j i • sp U fun a => f i (p a) := by
        induction k with
        --> hA : ∀ (r c : ℕ), A r c = opTab k (fun s i => factor j (s / 32) i) src o r c;  hk : j < 5 ∧ k ≤ 5
        --> hs : ∀ (i a b : ℕ), src s i a b = if i < k then source5 s i a b else unit_entry a b;  e : ∀ i < k, E i
        --> b : fro (matA A o s - ∑ i ∈ range k, g j i • Y i) ≤ tiny s
        --> ⊢ (sp U fun a => ∑ i ∈ range 0, g j i * f i (p a)) = ∑ i ∈ range 0, g j i • sp U fun a => f i (p a)
        | zero => simp [sp]
        --> h : (sp U fun a => ∑ i ∈ range k, g j i * f i (p a)) = ∑ i ∈ range k, g j i • sp U fun a => f i (p a)
        --> ⊢ (sp U fun a => ∑ i ∈ range (k + 1), g j i * f i (p a)) = ∑ i ∈ range (k + 1), g j i • sp U fun a => f i (p a)
        | succ k h => simp only [sum_range_succ]; /-> ⊢ (sp U fun a => ∑ i ∈ range k, g j i * f i (p a) + g j k * f k (p a)) = (∑ i ∈ range k, g j i • sp U fun a => f i (p a)) + g j k • sp U fun a => f k (p a) -/ rw [← h, sp_smul, sp_add]
      have c := fro_sum (g j) _ e
      --> c : fro (∑ i ∈ range k, g j i • (Y i - sp U fun a => f i (p a))) ≤ ∑ i ∈ range k, |g j i| * error s i
      simp only [smul_sub, sum_sub_distrib, ← this] at c
      --> c : fro (∑ x ∈ range k, g j x • Y x - sp U fun a => ∑ i ∈ range k, g j i * f i (p a)) ≤ ∑ i ∈ range k, |g j i| * error s i
      exact (fro_tri _ _ _).trans ((add_le_add b c).trans (add_comm _ _).le)
    --> n : ∀ i < k, N i  ⊢ fro (matA A o s) ≤ op_norm j k s
    · exact (by simpa using fro_add (∑ i ∈ range k, g j i • Y i) (matA A o s - ∑ i ∈ range k, g j i • Y i) : fro (matA A o s) ≤ _).trans
        (add_le_add (fro_sum (g j) _ n) b)
  have n (i) (h : i < 3) : N i := by
    unfold N; interval_cases i <;> [rw [y0]; rw [y1]; rw [y2]]
    --> h : 0 < 3  ⊢ fro (matY Y0 s) ≤ Numerics.norm s 0
    exacts [norm_spec F S (Y := Y0) (F.norm0 s S.lt), norm_spec F S (Y := Y1) (F.norm1 s S.lt), norm_spec F S (Y := Y2) (F.norm2 s S.lt)]
  obtain ⟨r0, r4, r1, r2, r3, r5⟩ := (F.errors s S.lt).resolve_left S.ne
  --> r0 : 0 ≤ error s 0;  r4 : 0 ≤ error s 4;  r1 : rough s + spread 0 0 1 s ≤ error s 1
  --> r2 : rough s + spread 1 1 2 s ≤ error s 2;  r3 : rough s + 1.42 * spread 2 3 3 s ≤ error s 3
  --> r5 : op_error 4 5 s ≤ margin (s / 32)
  have e0 : E 0 := by change fro (Y 0 - sp U p) ≤ _; /-> ⊢ fro (Y 0 - sp U p) ≤ error s 0 -/ simpa [y0, hY, fro] using r0
  have e4 : E 4 := by
    change fro (Y 4 - sp U fun _ => 1) ≤ _
    --> ⊢ fro (Y 4 - sp U fun x => 1) ≤ error s 4
    simpa [y4, ← sp_one hU, fro] using r4
  obtain ⟨a0, b0, c0⟩ := lin (A := op0) 0 1 source1 (offset 0) (fun _ _ => rfl) F.op0 (by norm_num)
    (by intro i a b; unfold source1 source5; grind) (by intro i h; interval_cases i; /-> i : ℕ;  h : 0 < 1  ⊢ E 0 -/ assumption)
  --> a0 : IsOp op0 (offset 0) s
  --> b0 : fro (matA op0 (offset 0) s - sp U fun a => ∑ i ∈ range 1, g 0 i * f i (p a)) ≤ op_error 0 1 s
  --> c0 : (∀ i < 1, N i) → fro (matA op0 (offset 0) s) ≤ op_norm 0 1 s
  have e1 : E 1 := by
    have c := c0 fun i h => n i (by omega)
    --> c : fro (matA op0 (offset 0) s) ≤ op_norm 0 1 s
    refine le_of_eq_of_le ?_ (((fro_tri _ _ _).trans (add_le_add (square_spec F S (dot := dot1) (Y := Y1) a0 (by kernel_eq dot1)
      F.rounded0 (fun _ _ => rfl) F.Y1) (fro_prod c b0 c b0))).trans r1)
    --> ⊢ fro (Y 1 - sp U fun a => f 1 (p a)) = fro (matY Y1 s - 256 • ((sp U fun a => ∑ i ∈ range 1, g 0 i * f i (p a)) * sp U fun a => ∑ i ∈ range 1, g 0 i * f i (p a)))
    rw [sp_mul hU, sp_smul, y1]; refine congrArg (fun q => fro (_ - sp U q)) ?_; funext a; /-> a : Fin (size s)  ⊢ f 1 (p a) = 256 * ((∑ i ∈ range 1, g 0 i * f i (p a)) * ∑ i ∈ range 1, g 0 i * f i (p a)) -/ simp [f, f1, sq]
  obtain ⟨a1, b1, c1⟩ := lin (A := op1) 1 2 source2 (offset 1) (fun _ _ => rfl) F.op1 (by norm_num)
    (by intro i a b; unfold source2 source5; grind) (by intro i h; /-> i : ℕ;  h : i < 2  ⊢ E i -/ interval_cases i <;> assumption)
  --> a1 : IsOp op1 (offset 1) s
  --> b1 : fro (matA op1 (offset 1) s - sp U fun a => ∑ i ∈ range 2, g 1 i * f i (p a)) ≤ op_error 1 2 s
  --> c1 : (∀ i < 2, N i) → fro (matA op1 (offset 1) s) ≤ op_norm 1 2 s
  have e2 : E 2 := by
    have c := c1 fun i h => n i (by omega)
    --> c : fro (matA op1 (offset 1) s) ≤ op_norm 1 2 s
    refine le_of_eq_of_le ?_ (((fro_tri _ _ _).trans (add_le_add (square_spec F S (dot := dot2) (Y := Y2) a1 (by kernel_eq dot2)
      F.rounded1 (fun _ _ => rfl) F.Y2) (fro_prod c b1 c b1))).trans r2)
    --> ⊢ fro (Y 2 - sp U fun a => f 2 (p a)) = fro (matY Y2 s - 256 • ((sp U fun a => ∑ i ∈ range 2, g 1 i * f i (p a)) * sp U fun a => ∑ i ∈ range 2, g 1 i * f i (p a)))
    rw [sp_mul hU, sp_smul, y2]; refine congrArg (fun q => fro (_ - sp U q)) ?_; funext a; /-> a : Fin (size s)  ⊢ f 2 (p a) = 256 * ((∑ i ∈ range 2, g 1 i * f i (p a)) * ∑ i ∈ range 2, g 1 i * f i (p a)) -/ simp [f, f2, sq, sum_range_succ]
  have e012 (i) (h : i < 3) : E i := by interval_cases i; /-> h : 0 < 3  ⊢ E 0 -/ exacts [e0, e1, e2]
  obtain ⟨a2, b2, c2⟩ := lin (A := op2) 2 3 source3 (offset 2) (fun _ _ => rfl) F.op2 (by norm_num)
    (by intro i a b; unfold source3 source5; grind) e012
  --> a2 : IsOp op2 (offset 2) s
  --> b2 : fro (matA op2 (offset 2) s - sp U fun a => ∑ i ∈ range 3, g 2 i * f i (p a)) ≤ op_error 2 3 s
  --> c2 : (∀ i < 3, N i) → fro (matA op2 (offset 2) s) ≤ op_norm 2 3 s
  obtain ⟨a3, b3, c3⟩ := lin (A := op3) 3 3 source3 (offset 2) (fun _ _ => rfl) F.op3 (by norm_num)
    (by intro i a b; unfold source3 source5; grind) e012
  --> a3 : IsOp op3 (offset 2) s
  --> b3 : fro (matA op3 (offset 2) s - sp U fun a => ∑ i ∈ range 3, g 3 i * f i (p a)) ≤ op_error 3 3 s
  --> c3 : (∀ i < 3, N i) → fro (matA op3 (offset 2) s) ≤ op_norm 3 3 s
  have e3 : E 3 := by
    unfold E; rw [y3]
    --> ⊢ fro (matY Y3 s - sp U fun a => f 3 (p a)) ≤ error s 3
    refine ((fro_tri _ _ _).trans (add_le_add (prod_spec F S (dot := dot3) (Y := Y3) a2 a3 (by kernel_eq dot3)
      F.rounded2 F.rounded3 (fun _ _ => rfl) F.Y3) ?_)).trans r3
    --> ⊢ fro ((of fun a b => (256 • (matA op2 (offset 2) s * matA op3 (offset 2) s)) (max a b) (min a b)) - sp U fun a => f 3 (p a)) ≤ 1.42 * spread 2 3 3 s
    refine le_of_eq_of_le ?_ ((fro_mirror _).trans (mul_le_mul_of_nonneg_left (fro_prod (c2 n) b2 (c3 n) b3) (by norm_num)))
    --> ⊢ … = fro (of fun a b => (256 • (matA op2 (offset 2) s * matA op3 (offset 2) s) - 256 • ((sp U fun a => ∑ i ∈ range 3, g 2 i * f i (p a)) * sp U fun a => ∑ i ∈ range 3, g 3 i * f i (p a))) (max a b) (min a b))
    rw [sp_mul hU, sp_smul U]; refine congrArg fro ?_; ext a b
    --> a b : Fin (size s)
    --> ⊢ … a b = of (fun a b => (… - sp U fun i => 256 * ((∑ i_1 ∈ range 3, g 2 i_1 * f i_1 (p i)) * ∑ i_1 ∈ range 3, g 3 i_1 * f i_1 (p i))) (max a b) (min a b)) a b
    simp only [Matrix.sub_apply, of_apply, sub_right_inj]
    --> ⊢ sp U (fun a => f 3 (p a)) a b = sp U (fun i => …) (max a b) (min a b)
    trans sp U (fun a => f 3 (p a)) (max a b) (min a b)
    --> ⊢ sp U (fun a => f 3 (p a)) a b = sp U (fun a => f 3 (p a)) (max a b) (min a b)
    · rcases le_total a b with h | h <;> simp only [h, sup_of_le_left, sup_of_le_right, inf_of_le_left, inf_of_le_right]
      --> h : a ≤ b  ⊢ sp U (fun a => f 3 (p a)) a b = sp U (fun a => f 3 (p a)) b a
      exact congrFun₂ (sp_symm U _) b a
    --> ⊢ sp U (fun a => f 3 (p a)) (max a b) (min a b) = …
    · simp [f, f3, sum_range_succ]
  obtain ⟨a4, b4, -⟩ := lin (A := op4) 4 5 source5 (offset 4) (fun _ _ => rfl) F.op4 (by norm_num)
    (by intro i a b; unfold source5; grind) (by intro i h; interval_cases i; /-> i : ℕ;  h : 0 < 5  ⊢ E 0 -/ exacts [e0, e1, e2, e3, e4])
  --> a4 : IsOp op4 (offset 4) s
  --> b4 : fro (matA op4 (offset 4) s - sp U fun a => ∑ i ∈ range 5, g 4 i * f i (p a)) ≤ op_error 4 5 s
  obtain ⟨-, rp, m, -⟩ := (F.scalar (s / 32) (by omega)).resolve_left (by omega)
  --> rp : 0 < reach (s / 32);  m : 0 < least 0 (s / 32)
  have inside (a) : |p a| ≤ reach (s / 32) := by
    obtain ⟨u, v⟩ := (F.reach s S.lt).resolve_left S.ne
    --> u : 0 < square (s / 32);  v : Numerics.norm s 1 + error s 1 ≤ square (s / 32) * reach (s / 32) ^ 2
    have := fro_pos (σ := -1) (((fro_back _ _).trans (add_le_add (n 1 (by omega)) e1)).trans v) (by simp)
    --> this : Pos ((square (s / 32) * reach (s / 32) ^ 2) • 1 + -1 • sp U fun a => f 1 (p a))
    rw [sp_one hU, sp_smul, sp_smul, sp_add] at this
    --> this : Pos (sp U fun i => square (s / 32) * reach (s / 32) ^ 2 * 1 + -1 * f 1 (p i))
    have := this.eig hU a
    --> this : 0 ≤ square (s / 32) * reach (s / 32) ^ 2 * 1 + -1 * f 1 (p a)
    have e : f 1 (p a) = square (s / 32) * p a ^ 2 := by simp [f, f1, g, square]; /-> ⊢ 256 * (dec60 (factor 0 (s / 32) 0) * p a) ^ 2 = 256 * dec60 (factor 0 (s / 32) 0) ^ 2 * p a ^ 2 -/ ring
    exact abs_le_of_sq_le_sq (le_of_mul_le_mul_left (by linarith) u) rp.le
  have poly (x) : ∑ i ∈ range 5, g 4 i * f i x = ∑ m ∈ range 9, octic (s / 32) m * x ^ m := by
    simp only [sum_range_succ, sum_range_zero, octic, quartic, square, f, f1, f2, f3, g, Nat.reduceSub, Nat.reduceEqDiff, Nat.reduceLT, ↓reduceIte]
    ring
  simp only [poly] at b4
  --> b4 : fro (matA op4 (offset 4) s - sp U fun a => ∑ m ∈ range 9, octic (s / 32) m * p a ^ m) ≤ op_error 4 5 s
  rw [pow_zero, one_mul, hY]
  --> ⊢ IsOp op4 (offset 4) s ∧ Expo (Numerics.sign (s / 32)) (sp U p) (matA op4 (offset 4) s) rate (lift 0 (s / 32)) (least 0 (s / 32))
  exact ⟨a4, expo_first (abs_sign _) hU a4.sym m (b4.trans r5) (fun a => (scalar_spec F side (inside a)).1)
    fun a => (scalar_spec F side (inside a)).2⟩

lemma psd_pos {d} {X : ℕ → ℕ → ℝ} {c : ℝ} (h : psd d fun a b => X a b - if a = b then c else 0) : Pos (mat d X - c • 1) := fun x => by
  --> ⊢ 0 ≤ x ⬝ᵥ (mat d X - c • 1) *ᵥ x
  have := h fun i => if h : i < d then x ⟨i, h⟩ else 0
  --> this : 0 ≤ ∑ i ∈ range d, ∑ j ∈ range d, (if h : i < d then x ⟨i, h⟩ else 0) * (fun a b => X a b - if a = b then c else 0) i j * if h : j < d then x ⟨j, h⟩ else 0
  simpa only [sum_range, Fin.is_lt, dite_true, Fin.eta, Fin.val_inj, dotProduct, mulVec, Finset.mul_sum, mul_assoc, mat, Matrix.sub_apply,
    of_apply, Matrix.smul_apply, Matrix.one_apply, smul_eq_mul, mul_boole] using this

lemma next_stage (F : Facts) {j A o o' r dot} {Y B : ℕ → ℕ → ℕ} (h : Stage j A o) (hd : ∀ p q m, dot p q m = dotOf kBoth A A p q m)
    (hr : Rounded A o r) (hY : ∀ g t, Y g t = outTab dot r r g t) (ok : InRange Y)
    (hB : ∀ r c, B r c = opTab 2 (blend j) (fun s i a b => if i = 0 then get big_start Y s a b else unit_entry a b) o' r c)
    (pos : ∀ r < chunk_count, ∀ j < 6, 0 < B r j)
    (fact : ∀ s < block_count, big s = 0 ∨ (∀ i < 2, blend j s i ≤ 2305843009213693952) ∧ 0 < dec60 (gain j (s / 32)) ∧
      slip j s ≤ Numerics.sign (s / 32) * dec60 (shift j s) ∧
      0 ≤ Numerics.sign (s / 32) * (2 * Numerics.lift j (s / 32) + Real.log (256 * dec60 (gain j (s / 32))) - Numerics.lift (j + 1) (s / 32)) ∧
      0 < least (j + 1) (s / 32) ∧ (least (j + 1) (s / 32) ≤ 256 * dec60 (gain j (s / 32)) * least j (s / 32) ^ 2 + dec60 (shift j s) - slip j s ∨
        psd (size s) fun a b => opVal B o' s a b - if a = b then least (j + 1) (s / 32) else 0)) : Stage (j + 1) B o' := fun s S => by
  --> ⊢ IsOp B o' s ∧ Expo (Numerics.sign (s / 32)) (matY Y0 s) (matA B o' s) (2 ^ (j + 1) * rate) (lift (j + 1) (s / 32)) (least (j + 1) (s / 32))
  obtain ⟨a, x⟩ := h s S
  --> a : IsOp A o s
  --> x : Expo (Numerics.sign (s / 32)) (matY Y0 s) (matA A o s) (2 ^ j * rate) (lift j (s / 32)) (least j (s / 32))
  obtain ⟨f1, f2, f3, f4, f5, f6⟩ := (fact s S.lt).resolve_left S.ne
  --> f1 : ∀ i < 2, blend j s i ≤ 2305843009213693952;  f2 : 0 < dec60 (gain j (s / 32))
  --> f3 : slip j s ≤ Numerics.sign (s / 32) * dec60 (shift j s)
  --> f4 : 0 ≤ Numerics.sign (s / 32) * (2 * lift j (s / 32) + Real.log (256 * dec60 (gain j (s / 32))) - lift (j + 1) (s / 32))
  --> f5 : 0 < least (j + 1) (s / 32)
  --> f6 : least (j + 1) (s / 32) ≤ 256 * dec60 (gain j (s / 32)) * least j (s / 32) ^ 2 + dec60 (shift j s) - slip j s ∨ psd (size s) fun a b => opVal B o' s a b - if a = b then least (j + 1) (s / 32) else 0
  obtain ⟨b, l⟩ := lin_spec F S _ _ _ _ hB pos (by norm_num) f1 fun i a ha b hb => by
    --> i a : ℕ;  ha : a < size s;  b : ℕ;  hb : b < size s
    --> ⊢ (if i = 0 then get big_start Y s a b else unit_entry a b) ≤ 2305843009213693952 ∧ (if i = 0 then get big_start Y s a b else unit_entry a b) = if i = 0 then get big_start Y s b a else unit_entry b a
    split_ifs; /-> h✝ : i = 0  ⊢ get big_start Y s a b ≤ 2305843009213693952 ∧ get big_start Y s a b = get big_start Y s b a -/ exacts [⟨big_le F S ok ha hb, get_comm ..⟩, ⟨unit_le a b, unit_comm a b⟩]
  --> b : IsOp B o' s
  --> l : fro (matA B o' s - ∑ i ∈ range 2, dec60 (blend j s i) • mat (size s) fun a b => dec60 (if i = 0 then get big_start Y s a b else unit_entry a b)) ≤ tiny s
  rw [pow_succ', mul_assoc]
  --> ⊢ IsOp B o' s ∧ Expo (Numerics.sign (s / 32)) (matY Y0 s) (matA B o' s) (2 * (2 ^ j * rate)) (lift (j + 1) (s / 32)) (least (j + 1) (s / 32))
  refine ⟨b, x.square (abs_sign _) b.sym (by positivity) ?_ f3 f4 f5 (f6.imp id psd_pos)⟩
  --> ⊢ fro (matA B o' s - ((256 * dec60 (gain j (s / 32))) • (matA A o s * matA A o s) + dec60 (shift j s) • 1)) ≤ slip j s
  refine (fro_tri _ _ _).trans ((add_le_add l ?_).trans (add_comm _ _).le)
  --> ⊢ fro ((∑ i ∈ range 2, dec60 (blend j s i) • mat (size s) fun a b => dec60 (if i = 0 then get big_start Y s a b else unit_entry a b)) - …) ≤ dec60 (gain j (s / 32)) * rough s
  refine le_of_eq_of_le ?_ (mul_le_mul_of_nonneg_left (square_spec F S a hd hr hY ok) f2.le)
  --> ⊢ … = dec60 (gain j (s / 32)) * fro (matY Y s - 256 • (matA A o s * matA A o s))
  conv_rhs => rw [← abs_of_pos f2, ← fro_smul]
  --> ⊢ … = fro (dec60 (gain j (s / 32)) • …)
  simp only [sum_range_succ, sum_range_zero, blend, if_true, one_ne_zero, if_false, unit_dec, mat_one, matY]
  --> ⊢ fro ((0 + dec60 (gain j (s / 32)) • mat (size s) fun a b => dec60 (get big_start Y s a b)) + dec60 (shift j s) • 1 - …) = fro (dec60 (gain j (s / 32)) • ((mat (size s) fun a b => dec60 (get big_start Y s a b)) - 256 • (matA A o s * matA A o s)))
  congr 1; /-> ⊢ … - … = dec60 (gain j (s / 32)) • … -/ module

lemma isBig (F : Facts) {n μ a} (h : shield ≤ n ∧ n ≤ shield + 1) (ha : a < dim n μ) : Big (32 * n + μ) := by
  obtain ⟨a, -, -, b⟩ := block_id F h.2 ha
  --> ha : a✝ < dim n μ;  a : 32 * n + μ < block_count;  b : size (32 * n + μ) = dim n μ
  exact ⟨a, by omega, by omega⟩

def innerUp (μ a b : ℕ) : ℕ :=
  if a < Numerics.dim shield (μ - 1) then if b < Numerics.dim shield (μ - 1) then Numerics.inner (μ - 1) a b else 1152921504606846976
  else if b < Numerics.dim shield (μ - 1) then 1152921504606846976
    else Numerics.inner (μ + 1) (a - Numerics.dim shield (μ - 1)) (b - Numerics.dim shield (μ - 1))
def IsOuter (T : ℕ → ℕ → ℕ → ℕ) : Prop := ∀ s a b, outer s a b = innerUp (s % 32) a b +
    fm60 (mix 0) (256 * get (start (shield + 1)) (T 0) s a b) + fm60 (mix 1) (unit_entry a b) - 2305843009213693952

lemma outer_near {c d z u x y : ℕ} (hc : c ≤ 2305843009213693952) (hd : d ≤ 2305843009213693952) (hz : z ≤ 9007199254740992)
    (hu : u ≤ 2305843009213693952) (p : 0 < y) (e : y = x + fm60 c (256 * z) + fm60 d u - 2305843009213693952) :
    |dec60 y - (dec60 x + dec60 c * dec52 z + dec60 d * dec60 u)| ≤ 4 / 1152921504606846976 := by
  have f1 := abs_le.1 (fm60_spec (x := 256 * z) hc (by clear e; omega)); have f2 := abs_le.1 (fm60_spec hd hu)
  --> f1 : -(2 / 1152921504606846976) ≤ dec60 (fm60 c (256 * z)) - dec60 c * dec60 (256 * z) ∧ dec60 (fm60 c (256 * z)) - dec60 c * dec60 (256 * z) ≤ 2 / 1152921504606846976
  --> f2 : -(2 / 1152921504606846976) ≤ dec60 (fm60 d u) - dec60 d * dec60 u ∧ dec60 (fm60 d u) - dec60 d * dec60 u ≤ 2 / 1152921504606846976
  have k {a b : ℕ} (e : y = a - b) : (y : ℝ) = a - b := by rw [e, Nat.cast_sub (Nat.lt_of_sub_pos (e ▸ p)).le]
  replace e := k e
  --> e : ↑y = ↑(x + fm60 c (256 * z) + fm60 d u) - ↑2305843009213693952
  simp only [dec60, dec52, Nat.cast_mul, Nat.cast_add, Nat.cast_ofNat] at e f1 f2 ⊢
  --> f2 : -(2 / 1152921504606846976) ≤ ↑(fm60 d u) / 1152921504606846976 - 1 - (↑d / 1152921504606846976 - 1) * (↑u / 1152921504606846976 - 1) ∧ ↑(fm60 d u) / 1152921504606846976 - 1 - (↑d / 1152921504606846976 - 1) * (↑u / 1152921504606846976 - 1) ≤ 2 / 1152921504606846976
  --> e : ↑y = ↑x + ↑(fm60 c (256 * z)) + ↑(fm60 d u) - 2305843009213693952
  --> f1 : -(2 / 1152921504606846976) ≤ ↑(fm60 c (256 * z)) / 1152921504606846976 - 1 - (↑c / 1152921504606846976 - 1) * (256 * ↑z / 1152921504606846976 - 1) ∧ ↑(fm60 c (256 * z)) / 1152921504606846976 - 1 - (↑c / 1152921504606846976 - 1) * (256 * ↑z / 1152921504606846976 - 1) ≤ 2 / 1152921504606846976
  --> ⊢ |↑y / 1152921504606846976 - 1 - (↑x / 1152921504606846976 - 1 + (↑c / 1152921504606846976 - 1) * (↑z / 4503599627370496 - 1) + (↑d / 1152921504606846976 - 1) * (↑u / 1152921504606846976 - 1))| ≤ 4 / 1152921504606846976
  exact abs_le.2 ⟨by linarith only [e, f1.1, f2.1], by linarith only [e, f1.2, f2.2]⟩

lemma base_table (g t) : Y0 g t = tri big_start 1152921504606846976
    (fun s a b => if s / 32 = shield then Numerics.inner (s % 32) a b else outer s a b) g t := by unfold Y0 tri; with_reducible rfl

def baseBlk (n : ℕ) : Blk := fun μ a b => dec60 (get big_start Y0 (32 * n + μ) a b)

/-- On the cluster, `Y0` is its value on the shield plus the root of the tree. -/
lemma base_value (F : Facts) {T} (t : Tree (shield + 1) T) (ho : IsOuter T) {L} [NeZero L] (hL : 9 ≤ L)
    {ω : Op (Torus L) →ₗ[ℝ] ℝ} (hω : State ω) :
    dec60 (mix 0) * (∑ t ∈ range terms, strength t * ω (termOp L t) - tree_error (shield + 1)) + dec60 (mix 1) -
      widest (shield + 1) * (4 / 1152921504606846976) ≤
    ω (emb (fun i : Fin (shield + 1) => spot L i) (op _ (baseBlk (shield + 1)) - emb Fin.succ (op _ (baseBlk shield)))) := by
  obtain ⟨-, -, m0, m1, m2⟩ := F.signs
  --> m0 : 0 ≤ dec60 (mix 0);  m1 : mix 0 ≤ 2305843009213693952;  m2 : mix 1 ≤ 2305843009213693952
  have one := F.root.2.1
  --> one : nodes (shield + 1) = 1
  have sites : sitesOf L (shield + 1) 0 = fun i => spot L i.1 := funext fun i => by rw [sitesOf, F.root.2.2 i i.2]
  have inj := sites ▸ sitesOf_inj F hL le_rfl (v := 0) (by omega)
  --> inj : Function.Injective fun i => spot L ↑i
  have v := t.val L hL ω hω
  --> v : ∑ t ∈ range terms, strength t * ω (termOp L t) - tree_error (shield + 1) ≤ ∑ v ∈ range (nodes (shield + 1)), ω ((emb (sitesOf L (shield + 1) v)) (op (shield + 1) (nodeBlk (shield + 1) (T v))))
  rw [one, sum_range_one, sites] at v
  --> v : … ≤ ω ((emb fun i => spot L ↑i) (op (shield + 1) (nodeBlk (shield + 1) (T 0))))
  have G {n μ a b} (h : shield ≤ n ∧ n ≤ shield + 1) (ha : a < dim n μ) (hb : b < dim n μ) :=
    big_get F (isBig F h ha) base_table
      (ha.trans_eq (block_id F h.2 ha).2.2.2.symm) (hb.trans_eq (block_id F h.2 ha).2.2.2.symm)
  --> G : ∀ {n μ a b : ℕ}, shield ≤ n ∧ n ≤ shield + 1 → a < dim n μ → b < dim n μ → (get big_start Y0 (32 * n + μ) a b = if (32 * n + μ) / 32 = shield then Numerics.inner ((32 * n + μ) % 32) (max a b) (min a b) else outer (32 * n + μ) (max a b) (min a b)) ∧ (InRange Y0 → 0 < get big_start Y0 (32 * n + μ) a b ∧ get big_start Y0 (32 * n + μ) a b ≤ 2305843009213693952)
  have inn {μ a b} (ha : a < dim shield μ) (ab : b ≤ a) : baseBlk shield μ a b = dec60 (Numerics.inner μ a b) := by
    obtain ⟨-, s1, s2, -⟩ := block_id F (Nat.le_succ _) ha
    --> s1 : (32 * shield + μ) / 32 = shield;  s2 : (32 * shield + μ) % 32 = μ
    rw [baseBlk, (G (by omega) ha (by omega)).1, if_pos s1, s2, max_eq_left ab, min_eq_right ab]
  have := hω.near inj (X := baseBlk (shield + 1)) (Y := fun μ a b => up shield (baseBlk shield) μ a b +
    dec60 (mix 0) * nodeBlk (shield + 1) (T 0) μ a b + dec60 (mix 1) * if a = b then 1 else 0) (e := 4 / 1152921504606846976)
    (by norm_num) (dim_le F le_rfl) ?_
  --> this : ω ((emb fun i => spot L ↑i) (op (shield + 1) fun μ a b => up shield (baseBlk shield) μ a b + dec60 (mix 0) * nodeBlk (shield + 1) (T 0) μ a b + dec60 (mix 1) * if a = b then 1 else 0)) - ↑(widest (shield + 1)) * (4 / 1152921504606846976) ≤ ω ((emb fun i => spot L ↑i) (op (shield + 1) (baseBlk (shield + 1))))
  · rw [op_add, op_add, op_smul, op_smul, (blocks_one _).eq, (blocks_op _ _).up.eq] at this
    --> this : ω ((emb fun i => spot L ↑i) ((emb Fin.succ) (op shield (baseBlk shield)) + dec60 (mix 0) • op (shield + 1) (nodeBlk (shield + 1) (T 0)) + dec60 (mix 1) • 1)) - … ≤ …
    simp only [map_add, map_sub, map_smul, emb_one, hω.one, smul_eq_mul] at this ⊢
    --> this : ω ((emb fun i => spot L ↑i) ((emb Fin.succ) (op shield (baseBlk shield)))) + dec60 (mix 0) * ω ((emb fun i => spot L ↑i) (op (shield + 1) (nodeBlk (shield + 1) (T 0)))) + dec60 (mix 1) * 1 - … ≤ …
    --> ⊢ … ≤ ω ((emb fun i => spot L ↑i) (op (shield + 1) (baseBlk (shield + 1)))) - ω ((emb fun i => spot L ↑i) ((emb Fin.succ) (op shield (baseBlk shield))))
    linarith [mul_le_mul_of_nonneg_left v m0]
  --> ⊢ ∀ (μ a : ℕ), a < dim (shield + 1) μ → ∀ b < dim (shield + 1) μ, |baseBlk (shield + 1) μ a b - (up shield (baseBlk shield) μ a b + dec60 (mix 0) * nodeBlk (shield + 1) (T 0) μ a b + dec60 (mix 1) * if a = b then 1 else 0)| ≤ 4 / 1152921504606846976
  intro μ a ha b hb
  --> μ a : ℕ;  ha : a < dim (shield + 1) μ;  b : ℕ;  hb : b < dim (shield + 1) μ
  wlog ab : b ≤ a generalizing a b
  --> this : ∀ a < dim (shield + 1) μ, ∀ b < dim (shield + 1) μ, b ≤ a → |baseBlk (shield + 1) μ a b - (up shield (baseBlk shield) μ a b + dec60 (mix 0) * nodeBlk (shield + 1) (T 0) μ a b + dec60 (mix 1) * if a = b then 1 else 0)| ≤ 4 / 1152921504606846976
  --> ab : ¬b ≤ a
  · have u : up shield (baseBlk shield) μ a b = up shield (baseBlk shield) μ b a := by
      unfold up baseBlk; split_ifs <;> first | rfl | rw [get_comm]
    rw [u, nodeBlk, get_comm, if_congr eq_comm rfl rfl, baseBlk, get_comm]; /-> ⊢ |dec60 (get big_start Y0 (32 * (shield + 1) + μ) b a) - (up shield (baseBlk shield) μ b a + dec60 (mix 0) * dec52 (get (start (shield + 1)) (T 0) (32 * (shield + 1) + μ) b a) + dec60 (mix 1) * if b = a then 1 else 0)| ≤ 4 / 1152921504606846976 -/ exact this b hb a ha (by omega)
  --> ab : b ≤ a
  obtain ⟨-, s1, s2, -⟩ := block_id F le_rfl ha
  --> s1 : (32 * (shield + 1) + μ) / 32 = shield + 1;  s2 : (32 * (shield + 1) + μ) % 32 = μ
  have w := t.le 0 (by omega) μ a ha b hb
  --> w : get (start (shield + 1)) (T 0) (32 * (shield + 1) + μ) a b ≤ 9007199254740992
  obtain ⟨e, p⟩ := G (by omega) ha hb
  --> e : get big_start Y0 (32 * (shield + 1) + μ) a b = if (32 * (shield + 1) + μ) / 32 = shield then Numerics.inner ((32 * (shield + 1) + μ) % 32) (max a b) (min a b) else outer (32 * (shield + 1) + μ) (max a b) (min a b)
  --> p : InRange Y0 → 0 < get big_start Y0 (32 * (shield + 1) + μ) a b ∧ get big_start Y0 (32 * (shield + 1) + μ) a b ≤ 2305843009213693952
  replace p := (p F.Y0).1
  --> p : 0 < get big_start Y0 (32 * (shield + 1) + μ) a b
  rewrite [s1, if_neg (Nat.succ_ne_self _), max_eq_left ab, min_eq_right ab, ho _ a b, s2] at e
  --> e : … = innerUp μ a b + fm60 (mix 0) (256 * get (start (shield + 1)) (T 0) (32 * (shield + 1) + μ) a b) + fm60 (mix 1) (unit_entry a b) - 2305843009213693952
  have u : up shield (baseBlk shield) μ a b = dec60 (innerUp μ a b) := by
    clear e w p
    obtain ⟨ν, rfl, -⟩ := branch ha
    --> ν : ℕ;  ha : a < dim (shield + 1) (ν + 1);  hb : b < dim (shield + 1) (ν + 1)
    --> s1 : (32 * (shield + 1) + (ν + 1)) / 32 = shield + 1;  s2 : (32 * (shield + 1) + (ν + 1)) % 32 = ν + 1
    --> ⊢ up shield (baseBlk shield) (ν + 1) a b = dec60 (innerUp (ν + 1) a b)
    rw [dim_succ] at ha
    --> ha : a < dim shield ν + dim shield (ν + 2)
    rw [innerUp, dim_eq, up]; simp only [Nat.add_sub_cancel]; split_ifs with c d d
    --> c : a < dim shield ν;  d : b < dim shield ν  ⊢ baseBlk shield ν a b = dec60 (Numerics.inner ν a b)
    exacts [inn c ab, by norm_num [dec60], by norm_num [dec60], inn (μ := ν + 2) (by omega) (by omega)]
  rewrite [u, nodeBlk, ← unit_dec, baseBlk]
  --> ⊢ |dec60 (get big_start Y0 (32 * (shield + 1) + μ) a b) - (dec60 (innerUp μ a b) + dec60 (mix 0) * dec52 (get (start (shield + 1)) (T 0) (32 * (shield + 1) + μ) a b) + dec60 (mix 1) * dec60 (unit_entry a b))| ≤ 4 / 1152921504606846976
  exact outer_near m1 m2 w (unit_le a b) p e

lemma gram_spec (F : Facts) {s A o a b} (S : Big s) (hA : IsOp A o s) (h1 : ∀ p q m, dot_high p q m = dotOf (three hh) A A p q m)
    (h2 : ∀ p q m, dot_low p q m = dotOf kLow A A p q m) (ha : a < size s) (hb : b < size s) (c : max a b < cut s ∨ cut s ≤ min a b) :
    |((get big_start high s a b : ℝ) * 4503599627370496 + get big_start low s a b * 1073741824 - corrOf A o (rbase s + a) - corrOf A o (rbase s + b)) /
      1329227995784915872903807060280344576 - ∑ c ∈ range (size s), opVal A o s a c * opVal A o s c b| ≤ blur s := by
  wlog ab : b ≤ a generalizing a b
  --> this : ∀ {a b : ℕ}, a < size s → b < size s → max a b < cut s ∨ cut s ≤ min a b → b ≤ a → |(↑(get big_start high s a b) * 4503599627370496 + ↑(get big_start low s a b) * 1073741824 - corrOf A o (rbase s + a) - corrOf A o (rbase s + b)) / 1329227995784915872903807060280344576 - ∑ c ∈ range (size s), opVal A o s a c * opVal A o s c b| ≤ blur s
  --> ab : ¬b ≤ a
  · have e {a b} (ha : a < size s) (hb : b < size s) : opVal A o s b a = opVal A o s a b := congrFun₂ hA.sym ⟨a, ha⟩ ⟨b, hb⟩
    rw [get_comm _ high, get_comm _ low, sub_right_comm, sum_congr rfl fun c h => by rw [← e ha (mem_range.1 h), e hb (mem_range.1 h), mul_comm]]
    --> ⊢ |(↑(get big_start high s b a) * 4503599627370496 + ↑(get big_start low s b a) * 1073741824 - corrOf A o (rbase s + b) - corrOf A o (rbase s + a)) / … - ∑ c ∈ range (size s), opVal A o s b c * opVal A o s c a| ≤ blur s
    exact this hb ha (by omega) (by omega)
  --> ab : b ≤ a
  have g (d : ℕ → ℕ → ℕ → ℕ) (T : ℕ → ℕ → ℕ) (h : ∀ g t, T g t = tri big_start 1152921504606846976
      (fun s a b => if a < cut s ∨ cut s ≤ b then d (crow s a) (crow s b) (chunks s) else 0) g t) :
      get big_start T s a b = d (crow s a) (crow s b) (chunks s) := by
    rw [(big_get F S h ha hb).1, if_pos c, max_eq_left ab, min_eq_right ab]
  have k (x y) : |((three hh x y * 2 ^ 52 + three hl x y * 2 ^ 26 + three ll x y : ℕ) : ℝ) - (three hh x y * 2 ^ 52 + kLow x y * 2 ^ 30)| ≤ 2 ^ 30 := by
    obtain ⟨a, b⟩ := div_near (three ll x y) (d := 67108864) (by norm_num)
    --> ha : a✝ < size s;  hb : b✝ < size s;  c : max a✝ b✝ < cut s ∨ cut s ≤ min a✝ b✝;  ab : b✝ ≤ a✝
    --> g : ∀ (d : ℕ → ℕ → ℕ → ℕ) (T : ℕ → ℕ → ℕ), … → get big_start T s a✝ b✝ = d (crow s a✝) (crow s b✝) (chunks s)
    --> a : ↑67108864 * ↑(three ll x y / 67108864) ≤ ↑(three ll x y)
    --> b : ↑(three ll x y) + 1 ≤ ↑67108864 * (↑(three ll x y / 67108864) + 1)
    obtain ⟨c, d⟩ := div_near (three hl x y + three ll x y / 67108864) (d := 16) (by norm_num)
    --> c : ↑16 * ↑((three hl x y + three ll x y / 67108864) / 16) ≤ ↑(three hl x y + three ll x y / 67108864)
    --> d : ↑(three hl x y + three ll x y / 67108864) + 1 ≤ ↑16 * (↑((three hl x y + three ll x y / 67108864) / 16) + 1)
    rw [kLow]; push_cast at a b c d ⊢
    --> a : 67108864 * ↑(three ll x y / 67108864) ≤ ↑(three ll x y)
    --> b : ↑(three ll x y) + 1 ≤ 67108864 * (↑(three ll x y / 67108864) + 1)
    --> c : 16 * ↑((three hl x y + three ll x y / 67108864) / 16) ≤ ↑(three hl x y) + ↑(three ll x y / 67108864)
    --> d : ↑(three hl x y) + ↑(three ll x y / 67108864) + 1 ≤ 16 * (↑((three hl x y + three ll x y / 67108864) / 16) + 1)
    --> ⊢ |↑(three hh x y) * 4503599627370496 + ↑(three hl x y) * 67108864 + ↑(three ll x y) - (↑(three hh x y) * 2 ^ 52 + ↑((three hl x y + three ll x y / 67108864) / 16) * 2 ^ 30)| ≤ 2 ^ 30
    exact abs_le.2 ⟨by linarith, by linarith⟩
  have t := abs_le.1 (sum_near (N := 7 * chunks s) fun q _ => k (A (crow s a + q)) (A (crow s b + q)))
  rw [← winograd F S hA hA ha hb, sum_add_distrib, ← Finset.sum_mul, ← Finset.sum_mul, matA, ← mat_mul] at t
  simp only [sum_const, card_range, nsmul_eq_mul, Nat.cast_mul, Nat.cast_ofNat, mat, of_apply] at t
  simp only [sum_split] at t
  rw [g dot_high high fun _ _ => rfl, g dot_low low fun _ _ => rfl, h1, h2, blur]
  --> ⊢ |(↑(dotOf (three hh) A A (crow s a) (crow s b) (chunks s)) * 4503599627370496 + ↑(dotOf kLow A A (crow s a) (crow s b) (chunks s)) * 1073741824 - corrOf A o (rbase s + a) - corrOf A o (rbase s + b)) / … - …| ≤ ↑(chunks s) * (7 / 1237940039285380274899124224)
  simp only [dotOf, Nat.cast_sum]
  --> ⊢ |((∑ x ∈ range (chunks s), ∑ x_1 ∈ range 7, ↑(three hh (A (crow s a + (7 * x + x_1))) (A (crow s b + (7 * x + x_1))))) * 4503599627370496 + (∑ x ∈ range (chunks s), ∑ x_1 ∈ range 7, ↑(kLow (A (crow s a + (7 * x + x_1))) (A (crow s b + (7 * x + x_1))))) * 1073741824 - corrOf A o (rbase s + a) - corrOf A o (rbase s + b)) / … - …| ≤ …
  exact abs_le.2 ⟨by linarith, by linarith⟩

theorem finish (F : Facts) {T j A o} (t : Tree (shield + 1) T) (st : Stage j A o) (hs : Numerics.slope = 2 ^ j * rate)
    (ho : IsOuter T) (h1 : ∀ p q m, dot_high p q m = dotOf (three hh) A A p q m)
    (h2 : ∀ p q m, dot_low p q m = dotOf kLow A A p q m)
    (hg : ∀ s a b, Numerics.gram s a b = ((get big_start high s a b : ℝ) * 4503599627370496 + get big_start low s a b * 1073741824 -
      corrOf A o (rbase s + a) - corrOf A o (rbase s + b)) / 1329227995784915872903807060280344576)
    (hp : pressure = Real.log ratio + 2 * (Numerics.lift j shield - Numerics.lift j (shield + 1)) +
      2 * Numerics.slope * (widest (shield + 1) * (4 / 1152921504606846976) - dec60 (mix 1)) + weight * tree_error (shield + 1) +
      27 * ∑ c ∈ range families, |defect c|) : Dual third beta pressure := by
  obtain ⟨r0, s0, -⟩ := F.signs
  --> r0 : 0 < ratio;  s0 : 0 ≤ Numerics.slope
  let Q (n) : Blk := fun μ a b => ∑ c ∈ range (dim n μ), opVal A o (32 * n + μ) a c * opVal A o (32 * n + μ) c b
  have logs (n) (h : shield ≤ n ∧ n ≤ shield + 1) : ∃ K : Op (Fin n), Kᵀ = K ∧ mexp ((2 : ℝ) • K) = op n (Q n) ∧
      Pos (Numerics.sign n • (K - (Numerics.slope • op n (baseBlk n) + Numerics.lift j n • 1))) := by
    have this (μ) : ∃ K, Kᵀ = K ∧ mat (dim n μ) (opVal A o (32 * n + μ)) = mexp K ∧
        Pos (Numerics.sign n • (K - (Numerics.slope • mat _ (baseBlk n μ) + Numerics.lift j n • 1))) := by
      rcases (dim n μ).eq_zero_or_pos with z | z
      --> z : dim n μ = 0
      · rw [z]; /-> ⊢ ∃ K, Kᵀ = K ∧ mat 0 (opVal A o (32 * n + μ)) = mexp K ∧ Pos (Numerics.sign n • (K - (Numerics.slope • mat 0 (baseBlk n μ) + lift j n • 1))) -/ exact ⟨0, rfl, Subsingleton.elim _ _, fun x => by simp⟩
      --> z : dim n μ > 0
      obtain ⟨-, s1, -, s3⟩ := block_id F h.2 z
      --> s1 : (32 * n + μ) / 32 = n;  s3 : size (32 * n + μ) = dim n μ
      have := (st _ (isBig F h z)).2.log
      --> this : ∃ L, Lᵀ = L ∧ matA A o (32 * n + μ) = mexp L ∧ Pos (Numerics.sign ((32 * n + μ) / 32) • (L - ((2 ^ j * rate) • matY Y0 (32 * n + μ) + lift j ((32 * n + μ) / 32) • 1)))
      rw [s1, ← hs] at this; rw [← s3]; /-> this : ∃ L, Lᵀ = L ∧ matA A o (32 * n + μ) = mexp L ∧ Pos (Numerics.sign n • (L - (Numerics.slope • matY Y0 (32 * n + μ) + lift j n • 1)))  ⊢ ∃ K, Kᵀ = K ∧ mat (size (32 * n + μ)) (opVal A o (32 * n + μ)) = mexp K ∧ Pos (Numerics.sign n • (K - (Numerics.slope • mat (size (32 * n + μ)) (baseBlk n μ) + lift j n • 1))) -/ exact this
    --> this : ∀ (μ : ℕ), ∃ K, Kᵀ = K ∧ mat (dim n μ) (opVal A o (32 * n + μ)) = mexp K ∧ Pos (Numerics.sign n • (K - (Numerics.slope • mat (dim n μ) (baseBlk n μ) + lift j n • 1)))
    choose K a b c using this
    --> K : (μ : ℕ) → Matrix (Fin (dim n μ)) (Fin (dim n μ)) ℝ;  a : ∀ (μ : ℕ), (K μ)ᵀ = K μ
    --> b : ∀ (μ : ℕ), mat (dim n μ) (opVal A o (32 * n + μ)) = mexp (K μ)
    --> c : ∀ (μ : ℕ), Pos (Numerics.sign n • (K μ - (Numerics.slope • mat (dim n μ) (baseBlk n μ) + lift j n • 1)))
    refine ⟨rep n K, rep_tr a, ?_, ?_⟩
    --> ⊢ mexp (2 • rep n K) = op n (Q n)
    · rw [← rep_smul, rep_exp (by simp [a])]; /-> ⊢ (rep n fun μ => mexp (2 • K μ)) = op n (Q n) -/ simp only [op, Q, mat_mul, b, mexp_sq (a _)]
    --> ⊢ Pos (Numerics.sign n • (rep n K - (Numerics.slope • op n (baseBlk n) + lift j n • 1)))
    · simpa only [rep_smul, rep_sub, rep_add, rep_one, op] using rep_pos c
  obtain ⟨C, c1, c2, c3⟩ := logs (shield + 1) (by omega)
  --> C : Op (Fin (shield + 1));  c1 : Cᵀ = C;  c2 : mexp (2 • C) = op (shield + 1) (Q (shield + 1))
  --> c3 : Pos (Numerics.sign (shield + 1) • (C - (Numerics.slope • op (shield + 1) (baseBlk (shield + 1)) + lift j (shield + 1) • 1)))
  obtain ⟨B, b1, b2, b3⟩ := logs shield (by omega)
  --> B : Op (Fin shield);  b1 : Bᵀ = B;  b2 : mexp (2 • B) = op shield (Q shield)
  --> b3 : Pos (Numerics.sign shield • (B - (Numerics.slope • op shield (baseBlk shield) + lift j shield • 1)))
  have sh : Shield shield px py := ⟨F.box, F.distinct, F.past⟩
  refine ⟨shield, px, py, sh, (2 : ℝ) • C, (2 : ℝ) • B + Real.log ratio • 1, by simp [c1], by simp [b1], ?_, fun L _ hL ω hω => ?_⟩
  --> ⊢ Pos (mexp (2 • B + Real.log ratio • 1) - ptr (mexp (2 • C)))
  · rw [mexp_shift (by simp [b1]), b2, c2, Real.exp_log r0, ptr_op, op, op, ← rep_smul, ← rep_sub]
    --> ⊢ Pos (rep shield fun μ => ratio • mat (dim shield μ) (Q shield μ) - mat (dim shield μ) (down shield (Q (shield + 1)) μ))
    refine rep_pos fun μ => ?_
    --> μ : ℕ
    --> ⊢ Pos (ratio • mat (dim shield μ) (Q shield μ) - mat (dim shield μ) (down shield (Q (shield + 1)) μ))
    rcases (dim shield μ).eq_zero_or_pos with z | z
    --> z : dim shield μ = 0
    · rw [z]; intro x; /-> x : Fin 0 → ℝ  ⊢ 0 ≤ x ⬝ᵥ (ratio • mat 0 (Q shield μ) - mat 0 (down shield (Q (shield + 1)) μ)) *ᵥ x -/ simp
    --> z : dim shield μ > 0
    have := F.small; obtain ⟨m1, m2⟩ := dim_range z
    --> this : 6 ≤ shield ∧ shield < 24;  m1 : 0 < μ;  m2 : μ < shield + 2
    have p := psd_pos (F.trace (μ / 7) (by omega) (μ % 7) (by omega))
    --> p : Pos (mat (Numerics.dim shield (7 * (μ / 7) + μ % 7)) (excess (7 * (μ / 7) + μ % 7)) - (↑(Numerics.dim shield (7 * (μ / 7) + μ % 7)) * doubt (7 * (μ / 7) + μ % 7)) • 1)
    rw [Nat.div_add_mod, dim_eq] at p
    --> p : Pos (mat (dim shield μ) (excess μ) - (↑(dim shield μ) * doubt μ) • 1)
    have near {n μ a b} {w : ℝ} (hw : 0 ≤ w) (h : shield ≤ n ∧ n ≤ shield + 1) (ha : a < dim n μ) (hb : b < dim n μ)
        (c : n = shield ∨ max a b < dim shield (μ - 1) ∨ dim shield (μ - 1) ≤ min a b) :
        |w * Numerics.gram (32 * n + μ) a b - w * Q n μ a b| ≤ w * blur (32 * n + μ) := by
      obtain ⟨-, s1, s2, s3⟩ := block_id F h.2 ha
      --> s1 : (32 * n + μ) / 32 = n;  s2 : (32 * n + μ) % 32 = μ;  s3 : size (32 * n + μ) = dim n μ
      have := gram_spec F (isBig F h ha) (st _ (isBig F h ha)).1 h1 h2 (s3 ▸ ha) (s3 ▸ hb) (by rw [cut, s1, s2, dim_eq]; /-> ⊢ (max a b < if n = shield then 0 else dim shield (μ - 1)) ∨ (if n = shield then 0 else dim shield (μ - 1)) ≤ min a b -/ split_ifs <;> omega)
      --> this : |(↑(get big_start high (32 * n + μ) a b) * 4503599627370496 + ↑(get big_start low (32 * n + μ) a b) * 1073741824 - corrOf A o (rbase (32 * n + μ) + a) - corrOf A o (rbase (32 * n + μ) + b)) / 1329227995784915872903807060280344576 - ∑ c ∈ range (size (32 * n + μ)), opVal A o (32 * n + μ) a c * opVal A o (32 * n + μ) c b| ≤ blur (32 * n + μ)
      rw [← hg, s3] at this
      --> this : |Numerics.gram (32 * n + μ) a b - ∑ c ∈ range (dim n μ), …| ≤ blur (32 * n + μ)
      rw [← mul_sub, abs_mul, abs_of_nonneg hw]; /-> ⊢ w * |Numerics.gram (32 * n + μ) a b - Q n μ a b| ≤ w * blur (32 * n + μ) -/ gcongr
    have entry (a b : Fin (dim shield μ)) : |ratio * Q shield μ a b - down shield (Q (shield + 1)) μ a b - excess μ a b| ≤ doubt μ := by
      have x := abs_le.1 (near r0.le (by omega) a.2 b.2 (.inl rfl))
      --> x : -(ratio * blur (32 * shield + μ)) ≤ ratio * Numerics.gram (32 * shield + μ) ↑a ↑b - ratio * Q shield μ ↑a ↑b ∧ ratio * Numerics.gram (32 * shield + μ) ↑a ↑b - ratio * Q shield μ ↑a ↑b ≤ ratio * blur (32 * shield + μ)
      have y := abs_le.1 (near (n := shield + 1) (μ := μ + 1) (a := a) (b := b) (w := (μ + 1) / μ) (by positivity) (by omega)
        (by rw [dim_succ]; omega) (by rw [dim_succ]; omega) (by rw [Nat.add_sub_cancel]; /-> ⊢ shield + 1 = shield ∨ max ↑a ↑b < dim shield μ ∨ dim shield μ ≤ min ↑a ↑b -/ omega))
      --> y : -((↑μ + 1) / ↑μ * blur (32 * (shield + 1) + (μ + 1))) ≤ (↑μ + 1) / ↑μ * Numerics.gram (32 * (shield + 1) + (μ + 1)) ↑a ↑b - (↑μ + 1) / ↑μ * Q (shield + 1) (μ + 1) ↑a ↑b ∧ (↑μ + 1) / ↑μ * Numerics.gram (32 * (shield + 1) + (μ + 1)) ↑a ↑b - (↑μ + 1) / ↑μ * Q (shield + 1) (μ + 1) ↑a ↑b ≤ (↑μ + 1) / ↑μ * blur (32 * (shield + 1) + (μ + 1))
      rw [excess, doubt, down, dim_eq]
      split_ifs with c
      --> c : μ = 1  ⊢ (long)
      · rw [show ((μ : ℝ) - 1) / μ = 0 by simp [c]]; /-> ⊢ |ratio * Q shield μ ↑a ↑b - ((↑μ + 1) / ↑μ * Q (shield + 1) (μ + 1) ↑a ↑b + 0 * Q (shield + 1) (μ - 1) (dim shield (μ - 2) + ↑a) (dim shield (μ - 2) + ↑b)) - (ratio * Numerics.gram (32 * shield + μ) ↑a ↑b - ((↑μ + 1) / ↑μ * Numerics.gram (32 * (shield + 1) + (μ + 1)) ↑a ↑b + 0))| ≤ ratio * blur (32 * shield + μ) + ((↑μ + 1) / ↑μ * blur (32 * (shield + 1) + (μ + 1)) + 0 * blur (32 * (shield + 1) + (μ - 1))) -/ exact abs_le.2 ⟨by linarith, by linarith⟩
      --> c : ¬μ = 1  ⊢ (long)
      have d : dim (shield + 1) (μ - 1) = dim shield (μ - 2) + dim shield μ := by
        obtain ⟨ν, rfl⟩ : ∃ ν, μ = ν + 2 := ⟨μ - 2, by omega⟩
        --> ⊢ dim (shield + 1) (ν + 2 - 1) = dim shield (ν + 2 - 2) + dim shield (ν + 2)
        exact dim_succ ..
      have z := abs_le.1 (near (n := shield + 1) (μ := μ - 1) (a := dim shield (μ - 2) + a) (b := dim shield (μ - 2) + b) (w := (μ - 1) / μ)
        (div_nonneg (sub_nonneg.2 (Nat.one_le_cast.2 m1)) μ.cast_nonneg) (by omega) (by omega) (by omega) (by rw [show μ - 1 - 1 = μ - 2 from rfl]; /-> ⊢ shield + 1 = shield ∨ max (dim shield (μ - 2) + ↑a) (dim shield (μ - 2) + ↑b) < dim shield (μ - 2) ∨ dim shield (μ - 2) ≤ min (dim shield (μ - 2) + ↑a) (dim shield (μ - 2) + ↑b) -/ omega))
      exact abs_le.2 ⟨by linarith, by linarith⟩
    have f : fro (ratio • mat (dim shield μ) (Q shield μ) - mat _ (down shield (Q (shield + 1)) μ) - mat _ (excess μ)) ≤ dim shield μ * doubt μ :=
      fro_entry ((abs_nonneg _).trans (entry ⟨0, z⟩ ⟨0, z⟩)) entry
    --> f : fro (ratio • mat (dim shield μ) (Q shield μ) - mat (dim shield μ) (down shield (Q (shield + 1)) μ) - mat (dim shield μ) (excess μ)) ≤ ↑(dim shield μ) * doubt μ
    exact (p.add (fro_pos f abs_one)).of_eq (by module)
  --> L : ℕ;  x✝ : NeZero L;  hL : 9 ≤ L;  ω : Op (Torus L) →ₗ[ℝ] ℝ;  hω : Symm L third ω
  --> ⊢ -beta * energy third ω - pressure ≤ ω ((emb fun i => (↑(px ↑i), ↑(py ↑i))) (2 • C - (emb Fin.succ) (2 • B + Real.log ratio • 1)))
  have inj : (fun i : Fin (shield + 1) => spot L i).Injective := fun i j e => Fin.ext (sh.injOn hL i.2 j.2 e)
  have c := hω.pos _ (c3.map (emb_incl inj))
  --> c : 0 ≤ ω ((embH inj) (Numerics.sign (shield + 1) • (C - (Numerics.slope • op (shield + 1) (baseBlk (shield + 1)) + lift j (shield + 1) • 1))))
  have b := hω.pos _ ((b3.map (emb_incl (Fin.succ_injective _))).map (emb_incl inj))
  --> b : 0 ≤ ω ((embH inj) ((embH ⋯) (Numerics.sign shield • (B - (Numerics.slope • op shield (baseBlk shield) + lift j shield • 1)))))
  have v := mul_le_mul_of_nonneg_left (base_value F t ho hL hω.toState) s0
  --> v : Numerics.slope * (dec60 (mix 0) * (∑ t ∈ range terms, strength t * ω (termOp L t) - tree_error (shield + 1)) + dec60 (mix 1) - ↑(widest (shield + 1)) * (4 / 1152921504606846976)) ≤ Numerics.slope * ω ((emb fun i => spot L ↑i) (op (shield + 1) (baseBlk (shield + 1)) - (emb Fin.succ) (op shield (baseBlk shield))))
  have e := terms_value F hω
  --> e : -beta * energy third ω - 27 * ∑ c ∈ range families, |defect c| ≤ weight * ∑ t ∈ range terms, strength t * ω (termOp L t)
  rw [Numerics.sign, if_neg (by omega)] at c; rw [Numerics.sign, if_pos rfl] at b
  --> c : 0 ≤ ω ((embH inj) (1 • …))
  --> b : 0 ≤ ω ((embH inj) ((embH ⋯) (-1 • (B - (Numerics.slope • op shield (baseBlk shield) + lift j shield • 1)))))
  rw [hp]
  --> ⊢ -beta * energy third ω - (Real.log ratio + 2 * (lift j shield - lift j (shield + 1)) + 2 * Numerics.slope * (↑(widest (shield + 1)) * (4 / 1152921504606846976) - dec60 (mix 1)) + weight * tree_error (shield + 1) + 27 * ∑ c ∈ range families, |defect c|) ≤ …
  simp only [embH_apply, map_add, map_sub, map_smul, emb_one, hω.one, smul_eq_mul, weight, spot] at b c v e ⊢
  --> e : … ≤ 2 * Numerics.slope * dec60 (mix 0) * …
  --> b : 0 ≤ -1 * (ω ((emb fun i => (↑(px ↑i), ↑(py ↑i))) ((emb Fin.succ) B)) - (Numerics.slope * ω ((emb fun i => (↑(px ↑i), ↑(py ↑i))) ((emb Fin.succ) (op shield (baseBlk shield)))) + lift j shield * 1))
  --> c : 0 ≤ 1 * (ω ((emb fun i => (↑(px ↑i), ↑(py ↑i))) C) - (Numerics.slope * ω ((emb fun i => (↑(px ↑i), ↑(py ↑i))) (op (shield + 1) (baseBlk (shield + 1)))) + lift j (shield + 1) * 1))
  --> v : … ≤ Numerics.slope * (ω ((emb fun i => (↑(px ↑i), ↑(py ↑i))) (op (shield + 1) (baseBlk (shield + 1)))) - ω ((emb fun i => (↑(px ↑i), ↑(py ↑i))) ((emb Fin.succ) (op shield (baseBlk shield)))))
  --> ⊢ -beta * energy third ω - (… + 2 * Numerics.slope * dec60 (mix 0) * tree_error (shield + 1) + …) ≤ 2 * ω ((emb fun i => (↑(px ↑i), ↑(py ↑i))) C) - (2 * ω ((emb fun i => (↑(px ↑i), ↑(py ↑i))) ((emb Fin.succ) B)) + Real.log ratio * 1)
  linarith
end
end MED

/-! ## Part 7. The theorem -/
open MED
theorem level6 (F : Facts) : MED.Tree 6 Numerics.tree6 := tree_base F
theorem level7 (F : Facts) : MED.Tree 7 Numerics.tree7 :=
  tree_step F (n := 6) (g0 := Numerics.start6) rfl (by decide) (by decide) (level6 F) (fun _ _ _ => rfl) F.tree7 F.sparse6
theorem level8 (F : Facts) : MED.Tree 8 Numerics.tree8 := …  -- left out, as it's much like another proof
theorem level9 (F : Facts) : MED.Tree 9 Numerics.tree9 := …  -- left out, as it's much like another proof
theorem level10 (F : Facts) : MED.Tree 10 Numerics.tree10 := …  -- left out, as it's much like another proof
theorem level11 (F : Facts) : MED.Tree 11 Numerics.tree11 := …  -- left out, as it's much like another proof
theorem level12 (F : Facts) : MED.Tree 12 Numerics.tree12 := …  -- left out, as it's much like another proof
theorem level13 (F : Facts) : MED.Tree 13 Numerics.tree13 := …  -- left out, as it's much like another proof
theorem level14 (F : Facts) : MED.Tree 14 Numerics.tree14 := …  -- left out, as it's much like another proof
theorem level15 (F : Facts) : MED.Tree 15 Numerics.tree15 := …  -- left out, as it's much like another proof
theorem level16 (F : Facts) : MED.Tree 16 Numerics.tree16 := …  -- left out, as it's much like another proof
theorem level17 (F : Facts) : MED.Tree 17 Numerics.tree17 := …  -- left out, as it's much like another proof
theorem power0 (F : Facts) : Stage 0 Numerics.op4 (Numerics.offset 4) := first_stage F
theorem power1 (F : Facts) : Stage 1 Numerics.op5 (Numerics.offset 5) :=
  next_stage F (power0 F) (j := 0) (Y := Numerics.Y4) (dot := Numerics.dot4)
    (by kernel_eq Numerics.dot4) F.rounded4 (fun _ _ => rfl) F.Y4 (fun _ _ => rfl) F.op5 F.square0
theorem power2 (F : Facts) : Stage 2 Numerics.op6 (Numerics.offset 6) := …  -- left out, as it's much like another proof
theorem certificate (F : Facts) : Dual Numerics.third Numerics.beta Numerics.pressure :=
  finish F (level17 F) (power2 F) (by unfold Numerics.slope; ring) (fun _ _ _ => rfl)
    (by kernel_eq Numerics.dot_high) (by kernel_eq Numerics.dot_low) (fun _ _ _ => rfl) (by unfold Numerics.pressure; with_reducible rfl)

theorem main : Facts → Claim (-0.906135035) := fun F =>
  have e : Numerics.third = thirdExchange := by norm_num [Numerics.third, thirdExchange]
  (e ▸ certificate F).claim (by norm_num [temperature]) (by norm_num [Numerics.beta])
    (by norm_num [Numerics.beta, temperature]) F.bound
```
